# Spin-5/2 square antiferromagnet: a lower bound proved in Lean

## Problem

I want a rigorous lower bound on the ground-state energy per site of the spin-5/2 Heisenberg antiferromagnet on the square lattice, the model of layered manganese fluorides. The Hamiltonian is the sum of Sᵢ·Sⱼ over all pairs of nearest neighbours, in units of the exchange, on a periodic L × L lattice in the limit of large even L. The classical Néel state has −12.5 per site, and I want to know how much quantum fluctuations can lower that. The Lean also allows a magnetic field, which is zero here. The known value, from spin-wave theory and my own quantum Monte Carlo calculation, is -13.3021.

## Result

The exact value is at least -13.30335736.

## The claim in Lean 4

```lean
import Mathlib

open scoped Matrix

/-- Twice the size `S` of each spin. -/
abbrev twoS : ℕ := 5

/-- The dimension of the lattice. -/
abbrev dimension : ℕ := 2

/-- The magnetic field. -/
noncomputable def field : ℝ := 0

/-- Operators on spins of size `S` at the sites `Λ`. A basis state gives `S + Sᶻ` at each site. -/
abbrev Operator (Λ : Type) := Matrix (Λ → Fin (twoS + 1)) (Λ → Fin (twoS + 1)) ℂ

/-- The raising operator of one spin. -/
noncomputable def raising : Matrix (Fin (twoS + 1)) (Fin (twoS + 1)) ℂ :=
  .of fun j k => if j.val = k.val + 1 then (√((k.val + 1) * (twoS - k.val : ℝ)) : ℝ) else 0

/-- The x, y and z components of one spin. -/
noncomputable def spinMatrix : Fin 3 → Matrix (Fin (twoS + 1)) (Fin (twoS + 1)) ℂ :=
  ![(1 / 2 : ℂ) • (raising + raisingᴴ), (-Complex.I / 2) • (raising - raisingᴴ),
    Matrix.diagonal fun k => (k.val - twoS / 2 : ℂ)]

/-- Component `a` of the spin at site `x`. -/
noncomputable def spin {Λ : Type} [Fintype Λ] [DecidableEq Λ] (a : Fin 3) (x : Λ) : Operator Λ :=
  .of fun s t => if ∀ y, y ≠ x → s y = t y then spinMatrix a (s x) (t x) else 0

/-- The scalar product of the spins at `x` and `y`. -/
noncomputable def exchange {Λ : Type} [Fintype Λ] [DecidableEq Λ] (x y : Λ) : Operator Λ :=
  ∑ a, spin a x * spin a y

/-- The sites of a periodic hypercubic lattice of side `L`. The next site from `x` along axis `k` is
`x + Pi.single k 1`. -/
abbrev Site (L : ℕ) := Fin dimension → ZMod L

noncomputable def hamiltonian (L : ℕ) [NeZero L] : Operator (Site L) :=
  ∑ x, ((∑ k, exchange x (x + Pi.single k 1)) - field • spin 2 x)

/-- `ψ` is a normalised state, given by its amplitude on each basis state. -/
def IsState {B : Type} [Fintype B] (ψ : B → ℂ) : Prop :=
  ∑ s, ‖ψ s‖ ^ 2 = 1

/-- The mean of the operator `A` in the state `ψ`. -/
noncomputable def mean {B : Type} [Fintype B] (A : Matrix B B ℂ) (ψ : B → ℂ) : ℝ :=
  (star ψ ⬝ᵥ A *ᵥ ψ).re

/-- On every large enough lattice of even side, every state's energy per site is at least `bound`. -/
def Claim (bound : ℝ) : Prop :=
  ∀ᶠ n : ℕ in Filter.atTop, ∀ [NeZero n], ∀ ψ, IsState ψ →
    (2 * n) ^ dimension * bound ≤ mean (hamiltonian (2 * n)) ψ
```

## Numerical facts

These assertions were checked in ball arithmetic. The proof assumes them, as the proposition `Facts` about exact real numbers, with their definitions in the namespace `Numerics`. A body of `...` stands for an array in the certificate.

```python
# A sum-of-squares certificate. solver/README.md explains it. Only the assertions matter to the proof.
bits = 128
twice = 5
dim = 2
magnetic = real(0)
energy = -13.3033451240867
def units(k: Nat) -> Real: ...
def sizes(i: Nat) -> Nat: ...
nLet = sizes(0)
nLow = sizes(1)
nSym = sizes(2)
nBox = sizes(3)
nDis = sizes(4)
nFil = sizes(5)
nNear = sizes(6)
nPts = sizes(7)
reach = sizes(8)
nOps = sizes(9)
nCmp = sizes(10)
nCls = sizes(11)
nSec = sizes(12)
nLong = sizes(13)
nWide = sizes(14)
nSlot = sizes(15)
nRow = sizes(16)
nByte = sizes(17)
nKey = sizes(18)
live = sizes(19)
offset = sizes(20)
nSub = sizes(21)

# ---- Letters: a basis of one spin's operators, as integer matrices in the unnormalised binomial basis.
def limb(u: Nat, i: Nat, j: Nat, k: Nat) -> Real: ...
def odd(u: Nat) -> Nat: ...
def normOf(u: Nat) -> Real: ...
def mulLen(u: Nat, v: Nat) -> Nat: ...
def mulLet(u: Nat, v: Nat, e: Nat) -> Nat: ...
def mulCoef(u: Nat, v: Nat, e: Nat) -> Real: ...
def signOf(k: Nat) -> Real:
    return 1 if k % 2 == 0 else -1
@table(nLet, twice + 1, twice + 1)
def letter(u: Nat, i: Nat, j: Nat) -> Real:
    return limb(u, i, j, 0) + 1099511627776 * limb(u, i, j, 1)
assert 4 <= nLow and nLow <= nLet and odd(0) == 0 and 0 < nCmp and 4 <= nOps and 0 < nSym and 0 < nBox and nBox <= nNear and nDis <= nNear and nFil <= nNear and 0 < nFil and nNear <= nPts and nLong <= nWide and 0 < dim  # fact sizes_ok
assert all(letter(0, i, j) == (1 if i == j else 0) and letter(1, i, j) == real(twice - j if i == j + 1 else 0) + real(j if j == i + 1 else 0) and letter(2, i, j) == real(twice - j if i == j + 1 else 0) - real(j if j == i + 1 else 0) and letter(3, i, j) == (2 * real(i) - twice if i == j else 0) for i in range(twice + 1) for j in range(twice + 1))  # fact letter_ok
assert all(letter(u, j, i) * choose(twice, i) == signOf(odd(u)) * letter(u, i, j) * choose(twice, j) for u in range(nLet) for i in range(twice + 1) for j in range(twice + 1))  # fact transpose_ok
assert all(sum(abs(letter(u, i, j) * sqrt(choose(twice, j)) / sqrt(choose(twice, i))) for j in range(twice + 1)) <= normOf(u) for u in range(nLet) for i in range(twice + 1))  # fact norm_ok
assert all(mulLet(u, v, e) < nLet for u in range(nLow) for v in range(nLow) for e in range(mulLen(u, v)))  # fact mulLet_ok
assert all(signOf(odd(u)) * sum(letter(u, i, k) * letter(v, k, j) for k in range(twice + 1)) == sum(mulCoef(u, v, e) * letter(mulLet(u, v, e), i, j) for e in range(mulLen(u, v))) for u in range(nLow) for v in range(nLow) for i in range(twice + 1) for j in range(twice + 1))  # fact mul_ok

# ---- Lattice points, nearest first, with reach added to each coordinate, and the point group.
def coord(p: Nat, k: Nat) -> Nat: ...
def grid(i: Nat) -> Nat: ...
def axis(g: Nat, k: Nat) -> Nat: ...
def flipped(g: Nat, k: Nat) -> Nat: ...
@table(nPts)
def code(p: Nat) -> Nat:
    return sum(coord(p, k) * (2 * reach + 1) ** k for k in range(dim))
def plus(p: Nat, q: Nat) -> Nat:
    return grid(code(p) + code(q) - code(0))
def minus(p: Nat, q: Nat) -> Nat:
    return grid(code(p) + code(0) - code(q))
@table(nSym, nNear)
def turn(g: Nat, p: Nat) -> Nat:
    return grid(sum((coord(p, axis(g, k)) if flipped(g, k) == 0 else 2 * reach - coord(p, axis(g, k))) * (2 * reach + 1) ** k for k in range(dim)))
assert all(coord(0, k) == reach and coord(1, k) == reach + (1 if k == 0 else 0) for k in range(dim))  # fact origin_ok
assert all(grid(code(p)) == p and all(coord(p, k) <= 2 * reach for k in range(dim)) for p in range(nPts))  # fact grid_ok
assert all(plus(p, q) < nNear and all(coord(plus(p, q), k) + reach == coord(p, k) + coord(q, k) for k in range(dim)) for p in range(nBox) for q in range(nDis))  # fact plus_ok
assert all(minus(p, q) < nPts and all(coord(minus(p, q), k) + coord(q, k) == coord(p, k) + reach for k in range(dim)) for p in range(nNear) for q in range(nNear))  # fact minus_ok
assert all(axis(g, k) < dim and all(axis(g, j) != axis(g, k) for j in range(k)) for g in range(nSym) for k in range(dim))  # fact axis_ok
assert all(turn(g, p) < nNear and all((coord(turn(g, p), k) == coord(p, axis(g, k))) if flipped(g, k) == 0 else (coord(turn(g, p), k) + coord(p, axis(g, k)) == 2 * reach) for k in range(dim)) for g in range(nSym) for p in range(nNear))  # fact turn_ok

# ---- Basis operators. Component m of operator a is the sum over j of coef(a, m, j) times letter word(a, m, j, k) at each site(a, k).
def slots(a: Nat) -> Nat: ...
def site(a: Nat, k: Nat) -> Nat: ...
def terms(a: Nat, m: Nat) -> Nat: ...
def coef(a: Nat, m: Nat, j: Nat) -> Real: ...
def word(a: Nat, m: Nat, j: Nat, k: Nat) -> Nat: ...
def kind(a: Nat) -> Nat: ...
def sector(a: Nat) -> Nat: ...
def phase(z: Nat, m: Nat) -> Nat: ...
def toOp(g: Nat, a: Nat) -> Nat: ...
def toSign(g: Nat, a: Nat) -> Nat: ...
def toShift(g: Nat, a: Nat) -> Nat: ...
def toSlot(g: Nat, a: Nat, k: Nat) -> Nat: ...
def toTerm(g: Nat, a: Nat, m: Nat, j: Nat) -> Nat: ...
assert all(slots(a) == 1 and site(a, 0) == 0 and coef(a, 0, 0) == 1 and word(a, 0, 0, 0) == a and all(terms(a, m) == (1 if m == 0 else 0) for m in range(nCmp)) for a in range(4))  # fact first_ok
assert all(site(a, k) < nBox and all(site(a, j) != site(a, k) for j in range(k)) for a in range(nOps) for k in range(slots(a)))  # fact site_ok
assert all(all(word(a, m, j, k) < nLow for k in range(slots(a))) and sum(odd(word(a, m, j, k)) for k in range(slots(a))) % 2 == (kind(a) + phase(sector(a), m)) % 2 for a in range(nOps) for m in range(nCmp) for j in range(terms(a, m)))  # fact word_ok
assert all(toOp(g, a) < nOps and toShift(g, a) < nNear and slots(toOp(g, a)) == slots(a) and all(toSlot(g, a, k) < slots(a) and all(toSlot(g, a, j) != toSlot(g, a, k) for j in range(k)) and site(toOp(g, a), toSlot(g, a, k)) == minus(turn(g, site(a, k)), toShift(g, a)) for k in range(slots(a))) for g in range(nSym) for a in range(nOps))  # fact toSlot_ok
assert all(terms(toOp(g, a), m) == terms(a, m) and all(toTerm(g, a, m, j) < terms(a, m) and all(toTerm(g, a, m, i) != toTerm(g, a, m, j) for i in range(j)) and coef(a, m, j) == signOf(toSign(g, a)) * coef(toOp(g, a), m, toTerm(g, a, m, j)) and all(word(toOp(g, a), m, toTerm(g, a, m, j), toSlot(g, a, k)) == word(a, m, j, k) for k in range(slots(a))) for j in range(terms(a, m))) for g in range(nSym) for a in range(nOps) for m in range(nCmp))  # fact toTerm_ok

# ---- The long-range filters, one for each sector. Each is a contraction.
def kernelUp(z: Nat, t: Nat, r: Nat, s: Nat) -> Nat: ...
def kernelDown(z: Nat, t: Nat, r: Nat, s: Nat) -> Nat: ...
def filterUnit(z: Nat) -> Real: ...
def kernel(z: Nat, t: Nat, r: Nat, s: Nat) -> Real:
    return filterUnit(z) * (real(kernelUp(z, t, r, s)) - kernelDown(z, t, r, s))
def filterSize(z: Nat) -> Nat: ...
def filterNext(i: Nat, d: Nat) -> Nat:
    return grid(min(code(i) + code(d) - code(0), 2 * code(0)))
assert all(filterNext(i, minus(j, i)) == j for i in range(nFil) for j in range(nFil))  # fact next_ok
def filterPair(z: Nat, a: Nat, b: Nat, d: Nat, i: Nat, j: Nat) -> Real:
    return sum(kernel(z, a, i, s) * kernel(z, b, j, s) for s in range(nWide)) if j < filterSize(z) and minus(j, i) == d else 0
def filterPlus(z: Nat, a: Nat, b: Nat, d: Nat, i: Nat, j: Nat) -> Nat:
    return sum(kernelUp(z, a, i, s) * kernelUp(z, b, j, s) + kernelDown(z, a, i, s) * kernelDown(z, b, j, s) for s in range(nWide)) if j < filterSize(z) and minus(j, i) == d else 0
def filterMinus(z: Nat, a: Nat, b: Nat, d: Nat, i: Nat, j: Nat) -> Nat:
    return sum(kernelUp(z, a, i, s) * kernelDown(z, b, j, s) + kernelDown(z, a, i, s) * kernelUp(z, b, j, s) for s in range(nWide)) if j < filterSize(z) and minus(j, i) == d else 0
def filterSum(z: Nat, a: Nat, b: Nat, d: Nat) -> Real:
    return filterUnit(z) * filterUnit(z) * (real(sum(filterPlus(z, a, b, d, i, filterNext(i, d)) for i in range(filterSize(z)))) - sum(filterMinus(z, a, b, d, i, filterNext(i, d)) for i in range(filterSize(z))))
@table(nSec, nLong, nLong)
def filterGap(z: Nat, a: Nat, b: Nat) -> Real:
    return sum(abs(filterSum(z, a, b, d) - (units(2 + z) if a == b and d == 0 else 0)) for d in range(nPts))
assert all(filterSize(z) <= nFil and all(units(2 + z) + sum(filterGap(z, a, b) + filterGap(z, b, a) for b in range(nLong)) / 2 <= 1 for a in range(nLong)) for z in range(nSec))  # fact filter_ok

# ---- The squares. Row s of a sector has coefficient entry(a, i, s) for operator a at position(a, i).
def rows(z: Nat) -> Nat: ...
def first(a: Nat) -> Nat: ...
def positions(i: Nat) -> Nat: ...
def orbit(i: Nat) -> Nat: ...
def element(i: Nat) -> Nat: ...
def rowImage(g: Nat, s: Nat) -> Nat: ...
def rowStart(g: Nat, s: Nat) -> Nat: ...
def entryByte(k: Nat, i: Nat) -> Nat: ...
def scale(a: Nat) -> Real: ...
def size(a: Nat) -> Real: ...
def margin(a: Nat) -> Real: ...
def copies(a: Nat) -> Nat:
    return first(a + 1) - first(a)
def position(a: Nat, i: Nat) -> Nat:
    return positions(first(a) + i)
# Entries are kept with an offset, so that their scalar products are sums of natural numbers.
def offsetOf(x: Nat, k: Nat) -> Nat:
    return offset + x // 2 if (x + k) % 2 == 0 else offset - x // 2
@table(first(nOps), nRow)
def entryNat(i: Nat, s: Nat) -> Nat:
    return (offsetOf(sum(entryByte(k, rowStart(element(i), s) + orbit(i)) * 256 ** k for k in range(nByte)), rowImage(element(i), s))) if live == 1 else 0
def entry(a: Nat, i: Nat, s: Nat) -> Real:
    return scale(first(a) + i) * (real(entryNat(first(a) + i, s)) - offset)
@table(nOps, nBox)
def entryFix(a: Nat, i: Nat) -> Real:
    return offset * sum(real(entryNat(first(a) + i, s)) - offset / 2 for s in range(rows(sector(a)))) if i < copies(a) else 0
@table(nOps, nBox + 1)
def copyAt(a: Nat, p: Nat) -> Nat:
    return copies(a) - sum(copies(a) - i if position(a, i) == p else 0 for i in range(copies(a)))
def dot(i: Nat, j: Nat, n: Nat) -> Nat:
    return sum(entryNat(i, s) * entryNat(j, s) for s in range(n))
def entryPair(a: Nat, b: Nat, d: Nat, i: Nat, j: Nat) -> Real:
    return scale(first(a) + i) * scale(first(b) + j) * (real(dot(first(a) + i, first(b) + j, rows(sector(a)))) - entryFix(a, i) - entryFix(b, j)) if j < copies(b) and minus(position(b, j), position(a, i)) == d else 0
def span(a: Nat, b: Nat) -> Nat: ...
assert all(sector(a) < nSec and 0 < size(a) and 0 < span(a, a) and all(position(a, i) < nBox and all((kind(a) == 0 or entryNat(first(a) + i, s) == offset) and (kind(a) == 1 or entryNat(first(a) + i, nLong + s) == offset) for s in range(nLong)) for i in range(copies(a))) for a in range(nOps))  # fact entry_ok
assert all(nLong + nLong <= rows(z) for z in range(nSec))  # fact rows_ok
assert all(span(a, b) <= nDis and (not (b <= a and sector(a) == sector(b)) or all(minus(position(b, j), position(a, i)) < span(a, b) and copyAt(b, min(nBox, plus(position(a, i), minus(position(b, j), position(a, i))))) == j for i in range(copies(a)) for j in range(copies(b)))) for a in range(nOps) for b in range(nOps))  # fact span_ok

# The first nLong rows of a sector are of kind 0 and the next nLong of kind 1. The filter couples them, only through commutators.
assert all(not (kind(a) == 0 and kind(b) == 1 and sector(a) == sector(b)) or all(minus(site(a, i), site(b, j)) < span(a, b) for i in range(slots(a)) for j in range(slots(b))) for a in range(nOps) for b in range(nOps))  # fact touch_ok
def filterAt(z: Nat, t: Nat, r: Nat, s: Nat) -> Real:
    return kernel(z, t, r, s) if r < filterSize(z) else 0
def nReach(b: Nat) -> Nat: ...
@table(nOps, nReach(nOps), nLong)
def filtered(b: Nat, p: Nat, s: Nat) -> Real:
    return sum(entry(b, j, nLong + t) * filterAt(sector(b), t, minus(p, position(b, j)), s) for t in range(nLong) for j in range(copies(b))) if p < nReach(b) else 0
def touching(a: Nat, b: Nat, d: Nat) -> Nat:
    return sum(1 if minus(site(a, i), site(b, j)) == d else 0 for i in range(slots(a)) for j in range(slots(b))) if kind(a) == 0 and kind(b) == 1 and sector(a) == sector(b) else 0
assert all(touching(a, b, d) == 0 or all(plus(position(a, i), d) < nReach(b) for i in range(copies(a))) for a in range(nOps) for b in range(nOps) for d in range(span(a, b)))  # fact reach_ok
def cross(a: Nat, b: Nat, d: Nat) -> Real:
    return 0 if touching(a, b, d) == 0 else sum(entry(a, i, s) * filtered(b, plus(position(a, i), d), s) for s in range(nLong) for i in range(copies(a)))
def fullGram(a: Nat, b: Nat, d: Nat) -> Real:
    return (1 if a == b else 2) * sum(entryPair(a, b, d, i, copyAt(b, min(nBox, plus(position(a, i), d)))) for i in range(copies(a))) if b <= a and sector(a) == sector(b) else 0
def gram(a: Nat, b: Nat, d: Nat) -> Real:
    return 0 if (kind(a) == 0 and kind(b) == 1 and sector(a) == sector(b)) and touching(a, b, d) == 0 else fullGram(a, b, d)

# ---- The identity. Class c is the product of operator left(c), transposed, with operator right(c) moved by apart(c).
# The first five make up energy - H. The weighted sum of all classes nearly vanishes, up to symmetries.
def left(c: Nat) -> Nat: ...
def right(c: Nat) -> Nat: ...
def apart(c: Nat) -> Nat: ...
def weightByte(k: Nat, c: Nat) -> Nat: ...
def images(c: Nat) -> Nat: ...
# The data has only the small difference between a class's weight and what the squares give.
@table(nCls)
def given(c: Nat) -> Real:
    x = sum(weightByte(k, c) * 256 ** k for k in range(8))
    return signOf(x) * (x // 2) * units(0) + images(c) * (gram(left(5 + c), right(5 + c), apart(5 + c)) + 2 * cross(left(5 + c), right(5 + c), apart(5 + c)))
@table(5 + nCls)
def weight(c: Nat) -> Real:
    return given(c - 5) if 5 <= c else (energy if c == 0 else (magnetic / 2 if c == 4 else -(dim / 4)))
@table(5 + nCls, nSlot)
def shared(c: Nat, j: Nat) -> Nat:
    return sum(k + 1 if site(left(c), k) == plus(site(right(c), j), apart(c)) else 0 for k in range(slots(left(c))))
@table(5 + nCls, nSlot)
def slotOf(c: Nat, j: Nat) -> Nat:
    return shared(c, j) - 1 if shared(c, j) > 0 else slots(left(c)) + sum(1 - shared(c, i) for i in range(j))
@table(5 + nCls)
def width(c: Nat) -> Nat:
    return slots(left(c)) + sum(1 - shared(c, i) for i in range(slots(right(c))))
@table(5 + nCls, 2 * nSlot)
def place(c: Nat, k: Nat) -> Nat:
    return site(left(c), k) if k < slots(left(c)) else sum(plus(site(right(c), j), apart(c)) if slotOf(c, j) == k else 0 for j in range(slots(right(c))))
assert all(left(c) == c % 4 and right(c) == min(c, 3) and apart(c) == min(c % 4, 1) for c in range(5))  # fact five_ok
assert all(left(c) < nOps and right(c) < nOps and apart(c) < nDis and all(place(c, k) < nNear and all(place(c, j) != place(c, k) for j in range(k)) for k in range(width(c))) and all(j < width(c) and place(c, j) == site(left(c), j) for j in range(slots(left(c)))) and all(slotOf(c, j) < width(c) and place(c, slotOf(c, j)) == plus(site(right(c), j), apart(c)) for j in range(slots(right(c)))) for c in range(5 + nCls))  # fact class_ok

# Each class is a sum of products of two words.
def pairLen(k: Nat) -> Nat:
    return terms(left(k // nCmp), k % nCmp) * terms(right(k // nCmp), k % nCmp)

@table((5 + nCls) * nCmp + 1)
def pairStart(k: Nat) -> Nat:
    return 0 if k == 0 else pairStart(k - 1) + pairLen(k - 1)
pairTotal = pairStart((5 + nCls) * nCmp)

def pairFind(fuel: Nat, lo: Nat, hi: Nat, x: Nat) -> Nat:
    return lo if fuel == 0 else (lo if hi <= lo + 1 else (pairFind(fuel - 1, (lo + hi) // 2, hi, x) if pairStart((lo + hi) // 2) <= x else pairFind(fuel - 1, lo, (lo + hi) // 2, x)))

@table(pairTotal // 8 + 2)
def pairNear(t: Nat) -> Nat:
    return pairFind(64, 0, (5 + nCls) * nCmp, t * 8)
def pairOwn(t: Nat) -> Nat:
    return pairFind(64, pairNear(t // 8), pairNear(t // 8 + 1) + 1, t) if live == 1 else 0
def pairSub(t: Nat) -> Nat:
    return t - pairStart(pairOwn(t))
assert pairTotal == sum(pairLen(k) for k in range((5 + nCls) * nCmp)) and all(pairOwn(t) < (5 + nCls) * nCmp and pairSub(t) < pairLen(pairOwn(t)) and pairStart(pairOwn(t)) + pairSub(t) == t for t in range(pairTotal))  # fact pair_ok

def leftLet(c: Nat, m: Nat, i: Nat, k: Nat) -> Nat:
    return sum(word(left(c), m, i, j) if j == k else 0 for j in range(slots(left(c))))
def rightLet(c: Nat, m: Nat, i: Nat, k: Nat) -> Nat:
    return sum(word(right(c), m, i, j) if slotOf(c, j) == k else 0 for j in range(slots(right(c))))
def pairC(p: Nat) -> Nat:
    return pairOwn(p) // nCmp
def pairM(p: Nat) -> Nat:
    return pairOwn(p) % nCmp
def pairI(p: Nat) -> Nat:
    return pairSub(p) // terms(right(pairC(p)), pairM(p))
def pairJ(p: Nat) -> Nat:
    return pairSub(p) % terms(right(pairC(p)), pairM(p))
def ways(c: Nat, m: Nat, i: Nat, j: Nat, n: Nat) -> Nat:
    return prod(mulLen(leftLet(c, m, i, k), rightLet(c, m, j, k)) for k in range(n))
assert all(all(leftLet(c, m, i, k) < nLow for i in range(terms(left(c), m)) for k in range(width(c))) and all(rightLet(c, m, j, k) < nLow for j in range(terms(right(c), m)) for k in range(width(c))) for c in range(5 + nCls) for m in range(nCmp))  # fact low_ok

# Each product of two words is a sum of terms, each with one letter per site.
def termLen(p: Nat) -> Nat:
    return ways(pairC(p), pairM(p), pairI(p), pairJ(p), width(pairC(p)))

@table(pairTotal + 1)
def termStart(k: Nat) -> Nat:
    return 0 if k == 0 else termStart(k - 1) + termLen(k - 1)
termTotal = termStart(pairTotal)

def termFind(fuel: Nat, lo: Nat, hi: Nat, x: Nat) -> Nat:
    return lo if fuel == 0 else (lo if hi <= lo + 1 else (termFind(fuel - 1, (lo + hi) // 2, hi, x) if termStart((lo + hi) // 2) <= x else termFind(fuel - 1, lo, (lo + hi) // 2, x)))

@table(termTotal // 8 + 2)
def termNear(t: Nat) -> Nat:
    return termFind(64, 0, pairTotal, t * 8)
def termOwn(t: Nat) -> Nat:
    return termFind(64, termNear(t // 8), termNear(t // 8 + 1) + 1, t) if live == 1 else 0
def termSub(t: Nat) -> Nat:
    return t - termStart(termOwn(t))
assert termTotal == sum(termLen(k) for k in range(pairTotal)) and all(termOwn(t) < pairTotal and termSub(t) < termLen(termOwn(t)) and termStart(termOwn(t)) + termSub(t) == t for t in range(termTotal))  # fact term_ok

def digit(c: Nat, m: Nat, i: Nat, j: Nat, e: Nat, k: Nat) -> Nat:
    n = mulLen(leftLet(c, m, i, k), rightLet(c, m, j, k))
    return 0 if n == 1 else e // ways(c, m, i, j, k) % n
def newLet(c: Nat, m: Nat, i: Nat, j: Nat, e: Nat, k: Nat) -> Nat:
    return mulLet(leftLet(c, m, i, k), rightLet(c, m, j, k), digit(c, m, i, j, e, k))
def newCoef(c: Nat, m: Nat, i: Nat, j: Nat, e: Nat) -> Real:
    return weight(c) * (coef(left(c), m, i) * coef(right(c), m, j) * prod(mulCoef(leftLet(c, m, i, k), rightLet(c, m, j, k), digit(c, m, i, j, e, k)) for k in range(width(c))))
@table(2 * nSlot)
def radix(k: Nat) -> Nat:
    return nLet ** k
def packed(c: Nat, m: Nat, i: Nat, j: Nat, e: Nat) -> Nat:
    return sum(newLet(c, m, i, j, e, k) * radix(k) for k in range(width(c)))
def unpack(w: Nat, k: Nat) -> Nat:
    return w // radix(k) % nLet
def termC(t: Nat) -> Nat:
    return pairC(termOwn(t))
@table(termTotal)
def termWord(t: Nat) -> Nat:
    p = termOwn(t)
    return packed(pairC(p), pairM(p), pairI(p), pairJ(p), t - termStart(p))
def termCoef(t: Nat) -> Real:
    p = termOwn(t)
    return newCoef(pairC(p), pairM(p), pairI(p), pairJ(p), t - termStart(p))
def wellPacked(c: Nat, m: Nat, i: Nat, j: Nat, e: Nat, w: Nat) -> Nat:
    return 1 if all(unpack(w, k) < nLet and newLet(c, m, i, j, e, k) == unpack(w, k) for k in range(width(c))) else 0
assert all(wellPacked(termC(t), pairM(termOwn(t)), pairI(termOwn(t)), pairJ(termOwn(t)), termSub(t), termWord(t)) == 1 for t in range(termTotal))  # fact packed_ok

# Terms that a symmetry relates get the same hash, which only guides the search for like terms.
def mix(x: Nat) -> Nat:
    return ((x * x + 12345) % 4294967291) if live == 1 else 0
@table(nPts, nLet)
def noise(p: Nat, u: Nat) -> Nat:
    x = mix(mix(mix(mix(p * nLet + u + 1000003))))
    return (0 if u == 0 else x * 33554432 + mix(mix(p * nLet + u + 77777777)) % 33554432) if live == 1 else 0
def corner(n: Nat, c: Nat, w: Nat, g: Nat) -> Nat:
    return 0 if n == 0 else max(corner(n - 1, c, w, g), 0 if unpack(w, n - 1) == 0 else code(turn(g, place(c, n - 1))))
def anchor(c: Nat, w: Nat, g: Nat) -> Nat:
    return 0 if w == 0 else grid(corner(width(c), c, w, g))
def hashAt(c: Nat, w: Nat, g: Nat) -> Nat:
    o = anchor(c, w, g)
    return (sum(noise(minus(turn(g, place(c, k)), o), unpack(w, k)) for k in range(width(c))) * 8 + g) if live == 1 else 0
def bestHash(n: Nat, c: Nat, w: Nat) -> Nat:
    return 0 if n == 0 else max(bestHash(n - 1, c, w), hashAt(c, w, n - 1))
def oddness(c: Nat, w: Nat) -> Nat:
    return sum(odd(unpack(w, k)) for k in range(width(c))) % 2
@table(termTotal)
def termHash(t: Nat) -> Nat:
    return (t * nKey // termTotal * 8 if oddness(termC(t), termWord(t)) == 1 else bestHash(nSym, termC(t), termWord(t))) if live == 1 else 0
def termKey(t: Nat) -> Nat:
    return (termHash(t) // 8 % nKey) if live == 1 else 0

likeBlocks = termTotal // 512 + 1
def likeS0(i: Nat) -> Nat:
    return (termKey(i) * 4294967296 + i) if live == 1 else 0

def likeDigit0(i: Nat) -> Nat:
    return (likeS0(i) // 4294967296 % 128) if live == 1 else 0
def likeTally0(lo: Nat, x: Nat) -> Nat:
    return (sum(1 if likeDigit0(lo + i) == x else 0 for i in range(min(512, termTotal - lo)))) if live == 1 else 0
@table(128 * likeBlocks)
def likeCount0(k: Nat) -> Nat:
    return (likeTally0(k // 128 * 512, k % 128)) if live == 1 else 0
@table(128 * likeBlocks + 1)
def likeSum0(k: Nat) -> Nat:
    return (0 if k == 0 else likeSum0(k - 1) + likeCount0((k - 1) % likeBlocks * 128 + (k - 1) // likeBlocks)) if live == 1 else 0

def likeFind0(fuel: Nat, lo: Nat, hi: Nat, x: Nat) -> Nat:
    return lo if fuel == 0 else (lo if hi <= lo + 1 else (likeFind0(fuel - 1, (lo + hi) // 2, hi, x) if likeSum0((lo + hi) // 2) <= x else likeFind0(fuel - 1, lo, (lo + hi) // 2, x)))

def likePick0(fuel: Nat, i: Nat, x: Nat, r: Nat) -> Nat:
    return i if fuel == 0 else ((i if r == 0 else likePick0(fuel - 1, i + 1, x, r - 1)) if likeDigit0(i) == x else likePick0(fuel - 1, i + 1, x, r))
@table(termTotal)
def likeS1(i: Nat) -> Nat:
    k = likeFind0(64, 0, 128 * likeBlocks, i)
    return (likeS0(likePick0(512, k % likeBlocks * 512, k // likeBlocks, i - likeSum0(k)))) if live == 1 else 0

# Left out here: 43 repetitive lines, which define likeDigit1, likeTally1, likeCount1, likeSum1, likeFind1, likePick1, likeS2, likeDigit2, likeTally2, likeCount2, likeSum2, likeFind2 and more.

def likeRank(fuel: Nat, lo: Nat, hi: Nat, x: Nat) -> Nat:
    return lo if fuel == 0 else (lo if hi <= lo + 1 else (likeRank(fuel - 1, (lo + hi) // 2, hi, x) if likeS3((lo + hi) // 2 - 1) + 1 <= x else likeRank(fuel - 1, lo, (lo + hi) // 2, x)))

@table(nKey + 1)
def likeStart(k: Nat) -> Nat:
    return (likeRank(64, 0, termTotal + 1, k * 4294967296)) if live == 1 else 0
def likeLen(k: Nat) -> Nat:
    return likeStart(k + 1) - likeStart(k)
def likeAt(k: Nat, j: Nat) -> Nat:
    return (likeS3(likeStart(k) + j) % 4294967296) if live == 1 else 0
def likeSub(t: Nat) -> Nat:
    k = termKey(t)
    return (likeRank(64, likeStart(k), likeStart(k + 1), k * 4294967296 + t) - likeStart(k)) if live == 1 else 0
assert termTotal == sum(likeLen(k) for k in range(nKey)) and all(termKey(t) < nKey and likeSub(t) < likeLen(termKey(t)) and likeAt(termKey(t), likeSub(t)) == t for t in range(termTotal))  # fact like_ok

@table(termTotal)
def sortedHash(i: Nat) -> Nat:
    return (termHash(likeS3(i) % 4294967296) // 8) if live == 1 else 0
def stride(i: Nat, x: Nat) -> Nat:
    return (256 if i % 256 == 0 and sum(1 if sortedHash(i + j) == x else 0 for j in range(min(256, termTotal - i))) == 0 else 1) if live == 1 else 0
def earliest(fuel: Nat, i: Nat, x: Nat) -> Nat:
    return i if fuel == 0 else (i if sortedHash(i) == x else earliest(fuel - 1, i + stride(i, x), x))
@table(termTotal)
def leaders(i: Nat) -> Nat:
    lo = likeStart(sortedHash(i) % nKey)
    return earliest(termTotal, lo, sortedHash(i)) - lo
def leader(k: Nat, j: Nat) -> Nat:
    return leaders(likeStart(k) + j)
def alike(c: Nat, w: Nat, g: Nat, o: Nat, d: Nat, v: Nat, h: Nat, q: Nat) -> Nat:
    @table(width(c))
    def x(k: Nat) -> Nat:
        return minus(turn(g, place(c, k)), o)
    @table(width(d))
    def y(k: Nat) -> Nat:
        return minus(turn(h, place(d, k)), q)
    def u(p: Nat) -> Nat:
        return sum(unpack(w, j) if x(j) == p else 0 for j in range(width(c)))
    def r(p: Nat) -> Nat:
        return sum(unpack(v, j) if y(j) == p else 0 for j in range(width(d)))
    return 1 if g < nSym and h < nSym and o < nNear and q < nNear and all(u(x(k)) == r(x(k)) for k in range(width(c))) and all(u(y(k)) == r(y(k)) for k in range(width(d))) else 0
def same(s: Nat, t: Nat) -> Nat:
    return (1 if s == t or (oddness(termC(s), termWord(s)) == 1 and oddness(termC(t), termWord(t)) == 1) else alike(termC(s), termWord(s), termHash(s) % 8, anchor(termC(s), termWord(s), termHash(s) % 8), termC(t), termWord(t), termHash(t) % 8, anchor(termC(t), termWord(t), termHash(t) % 8))) if live == 1 else 0
assert all(likeAt(k, j) < termTotal and leader(k, j) < likeLen(k) and leader(k, leader(k, j)) == leader(k, j) and same(likeAt(k, j), likeAt(k, leader(k, j))) == 1 for k in range(nKey) for j in range(likeLen(k)))  # fact leader_ok
def termNorm(t: Nat) -> Real:
    return 0 if oddness(termC(t), termWord(t)) == 1 else prod(normOf(unpack(termWord(t), k)) for k in range(width(termC(t))))
slack = units(1)
assert show(sum(abs(sum(termCoef(likeAt(k, j)) if leader(k, j) == i else 0 for j in range(likeLen(k)))) * termNorm(likeAt(k, i)) if leader(k, i) == i else 0 for k in range(nKey) for i in range(likeLen(k)))) <= slack  # fact identity_ok

# ---- The squares nearly add up to the classes, spread over their images under the point group. The margins absorb the difference.
nImg = nCls * (nSym * 2)
def imgC(t: Nat) -> Nat:
    return 5 + t // (nSym * 2)
def imgG(t: Nat) -> Nat:
    return t // 2 % nSym
def imgA(t: Nat) -> Nat:
    return toOp(imgG(t), left(imgC(t)))
def imgB(t: Nat) -> Nat:
    return toOp(imgG(t), right(imgC(t)))
def imgP(t: Nat) -> Nat:
    return turn(imgG(t), apart(imgC(t)))
def imgQ(t: Nat) -> Nat:
    return minus(toShift(imgG(t), left(imgC(t))), toShift(imgG(t), right(imgC(t))))
def imgPair(t: Nat) -> Nat:
    return imgA(t) * nOps + imgB(t) if imgB(t) + t % 2 <= imgA(t) else imgB(t) * nOps + imgA(t)
@table(nImg)
def imgD(t: Nat) -> Nat:
    return minus(imgP(t), imgQ(t)) if imgB(t) + t % 2 <= imgA(t) else minus(imgQ(t), imgP(t))
@table(nImg)
def imgKey(t: Nat) -> Nat:
    return imgPair(t) * nSub + imgD(t) % nSub
def imgWeight(t: Nat) -> Real:
    return given(t // (nSym * 2)) / (nSym * 2) * (signOf(toSign(imgG(t), left(imgC(t)))) * signOf(toSign(imgG(t), right(imgC(t)))))

imgBlocks = nImg // 512 + 1
def imgS0(i: Nat) -> Nat:
    return (imgKey(i) * 4294967296 + i) if live == 1 else 0

def imgDigit0(i: Nat) -> Nat:
    return (imgS0(i) // 4294967296 % 128) if live == 1 else 0
def imgTally0(lo: Nat, x: Nat) -> Nat:
    return (sum(1 if imgDigit0(lo + i) == x else 0 for i in range(min(512, nImg - lo)))) if live == 1 else 0
@table(128 * imgBlocks)
def imgCount0(k: Nat) -> Nat:
    return (imgTally0(k // 128 * 512, k % 128)) if live == 1 else 0
@table(128 * imgBlocks + 1)
def imgSum0(k: Nat) -> Nat:
    return (0 if k == 0 else imgSum0(k - 1) + imgCount0((k - 1) % imgBlocks * 128 + (k - 1) // imgBlocks)) if live == 1 else 0

def imgFind0(fuel: Nat, lo: Nat, hi: Nat, x: Nat) -> Nat:
    return lo if fuel == 0 else (lo if hi <= lo + 1 else (imgFind0(fuel - 1, (lo + hi) // 2, hi, x) if imgSum0((lo + hi) // 2) <= x else imgFind0(fuel - 1, lo, (lo + hi) // 2, x)))

def imgPick0(fuel: Nat, i: Nat, x: Nat, r: Nat) -> Nat:
    return i if fuel == 0 else ((i if r == 0 else imgPick0(fuel - 1, i + 1, x, r - 1)) if imgDigit0(i) == x else imgPick0(fuel - 1, i + 1, x, r))
@table(nImg)
def imgS1(i: Nat) -> Nat:
    k = imgFind0(64, 0, 128 * imgBlocks, i)
    return (imgS0(imgPick0(512, k % imgBlocks * 512, k // imgBlocks, i - imgSum0(k)))) if live == 1 else 0

# Left out here: 64 repetitive lines, which define imgDigit1, imgTally1, imgCount1, imgSum1, imgFind1, imgPick1, imgS2, imgDigit2, imgTally2, imgCount2, imgSum2, imgFind2 and more.

def imgRank(fuel: Nat, lo: Nat, hi: Nat, x: Nat) -> Nat:
    return lo if fuel == 0 else (lo if hi <= lo + 1 else (imgRank(fuel - 1, (lo + hi) // 2, hi, x) if imgS4((lo + hi) // 2 - 1) + 1 <= x else imgRank(fuel - 1, lo, (lo + hi) // 2, x)))

@table(nOps * nOps * nSub + 1)
def imgStart(k: Nat) -> Nat:
    return (imgRank(64, 0, nImg + 1, k * 4294967296)) if live == 1 else 0
def imgLen(k: Nat) -> Nat:
    return imgStart(k + 1) - imgStart(k)
def imgAt(k: Nat, j: Nat) -> Nat:
    return (imgS4(imgStart(k) + j) % 4294967296) if live == 1 else 0
def imgSub(t: Nat) -> Nat:
    k = imgKey(t)
    return (imgRank(64, imgStart(k), imgStart(k + 1), k * 4294967296 + t) - imgStart(k)) if live == 1 else 0
assert nImg == sum(imgLen(k) for k in range(nOps * nOps * nSub)) and all(imgKey(t) < nOps * nOps * nSub and imgSub(t) < imgLen(imgKey(t)) and imgAt(imgKey(t), imgSub(t)) == t for t in range(nImg))  # fact img_ok

assert all(imgQ(t) < nNear for t in range(nImg))  # fact imgQ_ok
assert 0 < nSub and all(imgPair(imgAt(k, j)) == k // nSub and imgD(imgAt(k, j)) % nSub == k % nSub and imgD(imgAt(k, j)) < span(k // nSub // nOps, k // nSub % nOps) for k in range(nOps * nOps * nSub) for j in range(imgLen(k)))  # fact imgD_ok
def inBucket(k: Nat, d: Nat) -> Real:
    return sum(imgWeight(imgAt(k, j)) if imgD(imgAt(k, j)) == d else 0 for j in range(imgLen(k)))
def target(a: Nat, b: Nat, d: Nat) -> Real:
    return inBucket((a * nOps + b) * nSub + d % nSub, d)
@table(nOps, nOps)
def gap(a: Nat, b: Nat) -> Real:
    return sum(abs(gram(a, b, d) + 2 * cross(a, b, d) - (target(a, b, d) - (margin(a) if a == b and d == 0 else 0))) for d in range(span(a, b)))
assert all(sum((gap(a, b) + gap(b, a)) * size(b) for b in range(nOps)) / (2 * size(a)) <= margin(a) for a in range(nOps))  # fact gap_ok
assert -13.30335736 <= energy - slack  # fact bound_ok
```

The certificate's arrays, by value or by size: limb: 25 × 6 × 6 × 2; odd = [0, 0, 1, 0, 0, 1, 0, 1, 0, 0, 1, 0, 1, 0, 1, 0, 0, 1, 0, 1, 0, 1, 0, 1, 0]; normOf: 25; mulLen: 9 × 9; mulLet: 9 × 9 × 6; mulCoef: 9 × 9 × 6; grid: 47089; coord: 36745 × 2; axis = [[0, 1], [0, 1], [0, 1], [0, 1], [1, 0], [1, 0], [1, 0], [1, 0]]; flipped = [[0, 0], [0, 1], [1, 0], [1, 1], [0, 0], [0, 1], [1, 0], [1, 1]]; slots: 1161; site: 1161 × 3; terms: 1161 × 3; coef: 1161 × 3 × 6; word: 1161 × 3 × 6 × 3; phase = [[0, 0, 0], [0, 1, 0], [0, 0, 0]]; toOp: 8 × 1161; toSign: 8 × 1161; toShift: 8 × 1161; toSlot: 8 × 1161 × 3; toTerm: 8 × 1161 × 3 × 6; kind: 1161; sector: 1161; size: 1161; margin: 1161; images: 1873949; left: 1873954; right: 1873954; apart: 1873954; weightByte: 8 × 1873949; units = [4.547473508864641e-13, 1.2234923850072579e-05, 0.0, 0.9999969971466957, 0.0]; filterSize = [0, 9193, 0]; kernelUp: 3 × 4 × 9193 × 12; kernelDown: 3 × 4 × 9193 × 12; filterUnit = [2.4e-10, 2.4e-10, 2.4e-10]; rows = [648, 1480, 8]; rowStart: 32 × 1480; rowImage: 32 × 1480; entryByte: 4 × 6393680; first: 1162; positions: 44300; orbit: 44300; element: 44300; scale: 44300; span: 1161 × 1161; nReach: 1162; sizes = [25, 9, 8, 177, 673, 9193, 9193, 36745, 108, 1161, 3, 1873949, 3, 4, 12, 3, 1480, 4, 2097152, 1, 67108864, 8].

The calls to `show` printed:

```text
[2.349866418153193155151478e-6 +/- 4.66e-31]
```

## Proof

Comments that start with `-->` or `/->` are Lean's own output: what is new in the first goal and its hypotheses before the next tactic, apart from very long entries. In them, … is a subterm that hasn't changed since that goal or hypothesis was last shown.

```lean
def Facts.sizes_ok (h : Facts) := (show _ ∧ _ from h).1
def Facts.letter_ok (h : Facts) := (show _ ∧ _ from h).2.1
def Facts.transpose_ok (h : Facts) := (show _ ∧ _ from h).2.2.1
def Facts.norm_ok (h : Facts) := (show _ ∧ _ from h).2.2.2.1
def Facts.mulLet_ok (h : Facts) := (show _ ∧ _ from h).2.2.2.2.1
def Facts.mul_ok (h : Facts) := (show _ ∧ _ from h).2.2.2.2.2.1
def Facts.origin_ok (h : Facts) := (show _ ∧ _ from h).2.2.2.2.2.2.1
def Facts.grid_ok (h : Facts) := (show _ ∧ _ from h).2.2.2.2.2.2.2.1

-- Left out here: 30 repetitive declarations (plus_ok, minus_ok, axis_ok, …, bound_ok).
noncomputable section
namespace Bootstrap
open Finset

lemma sum_enum {T K : ℕ} {len own sub : ℕ → ℕ} {pos : ℕ → ℕ → ℕ}
    (h : T = ∑ k ∈ range K, len k ∧ ∀ t, t < T → own t < K ∧ sub t < len (own t) ∧ pos (own t) (sub t) = t)
    (f : ℕ → ℕ → ℝ) : ∑ k ∈ range K, ∑ j ∈ range (len k), f k j = ∑ t ∈ range T, f (own t) (sub t) := by
  have inj : Set.InjOn (fun t => (⟨own t, sub t⟩ : (_ : ℕ) × ℕ)) (range T) := by
    intro a ha b hb e
    --> a : ℕ;  ha : a ∈ ↑(range T);  b : ℕ;  hb : b ∈ ↑(range T)
    --> e : (fun t => ⟨own t, sub t⟩) a = (fun t => ⟨own t, sub t⟩) b  ⊢ a = b
    have := congrArg (fun x : (_ : ℕ) × ℕ => pos x.1 x.2) e
    --> this : pos ((fun t => ⟨own t, sub t⟩) a).fst ((fun t => ⟨own t, sub t⟩) a).snd = pos ((fun t => ⟨own t, sub t⟩) b).fst ((fun t => ⟨own t, sub t⟩) b).snd
    simpa only [(h.2 a (mem_range.1 ha)).2.2, (h.2 b (mem_range.1 hb)).2.2] using this
  --> inj : Set.InjOn (fun t => ⟨own t, sub t⟩) ↑(range T)
  have e : (range T).image (fun t => (⟨own t, sub t⟩ : (_ : ℕ) × ℕ)) = (range K).sigma fun k => range (len k) := by
    apply eq_of_subset_of_card_le
    --> ⊢ image (fun t => ⟨own t, sub t⟩) (range T) ⊆ (range K).sigma fun k => range (len k)
    · intro x hx
      --> x : (_ : ℕ) × ℕ;  hx : x ∈ image (fun t => ⟨own t, sub t⟩) (range T)
      --> ⊢ x ∈ (range K).sigma fun k => range (len k)
      obtain ⟨t, ht, rfl⟩ := mem_image.1 hx
      --> t : ℕ;  ht : t ∈ range T;  hx : ⟨own t, sub t⟩ ∈ image (fun t => ⟨own t, sub t⟩) (range T)
      --> ⊢ ⟨own t, sub t⟩ ∈ (range K).sigma fun k => range (len k)
      have := h.2 t (mem_range.1 ht)
      --> this : own t < K ∧ sub t < len (own t) ∧ pos (own t) (sub t) = t
      simp [this.1, this.2.1]
    --> ⊢ #((range K).sigma fun k => range (len k)) ≤ #(image (fun t => ⟨own t, sub t⟩) (range T))
    · rw [card_image_of_injOn inj]; /-> ⊢ #((range K).sigma fun k => range (len k)) ≤ #(range T) -/ simp [← h.1]
  --> e : image (fun t => ⟨own t, sub t⟩) (range T) = (range K).sigma fun k => range (len k)
  rw [sum_sigma', ← e, sum_image inj]

lemma sum_buckets {T K : ℕ} {len own sub : ℕ → ℕ} {pos : ℕ → ℕ → ℕ}
    (h : T = ∑ k ∈ range K, len k ∧ ∀ t, t < T → own t < K ∧ sub t < len (own t) ∧ pos (own t) (sub t) = t)
    (f : ℕ → ℝ) : ∑ t ∈ range T, f t = ∑ k ∈ range K, ∑ j ∈ range (len k), f (pos k j) := by
  rw [sum_enum h]
  --> ⊢ ∑ t ∈ range T, f t = ∑ t ∈ range T, f (pos (own t) (sub t))
  exact sum_congr rfl fun t ht => by rw [(h.2 t (mem_range.1 ht)).2.2]

lemma sum_eq {M : Type} [AddCommMonoid M] {n : ℕ} {f g : ℕ → M} (h : ∀ i, i < n → f i = g i) :
    ∑ i ∈ range n, f i = ∑ i ∈ range n, g i := sum_congr rfl fun i hi => h i (mem_range.1 hi)

lemma sum_le {n : ℕ} {f g : ℕ → ℝ} (h : ∀ i, i < n → f i ≤ g i) :
    ∑ i ∈ range n, f i ≤ ∑ i ∈ range n, g i := sum_le_sum fun i hi => h i (mem_range.1 hi)

lemma sum_one {M : Type} [AddCommMonoid M] {n : ℕ} {f : ℕ → M} (k : ℕ) (hk : k < n)
    (h : ∀ i, i < n → i ≠ k → f i = 0) : ∑ i ∈ range n, f i = f k :=
  sum_eq_single_of_mem k (mem_range.2 hk) fun i hi => h i (mem_range.1 hi)

def Inj {α : Type} (n : ℕ) (f : ℕ → α) : Prop := ∀ i, i < n → ∀ j, j < n → f i = f j → i = j

lemma inj_of {n : ℕ} {f : ℕ → ℕ} (h : ∀ k, k < n → ∀ j, j < k → f j ≠ f k) : Inj n f := by
  intro i hi j hj e
  --> i : ℕ;  hi : i < n;  j : ℕ;  hj : j < n;  e : f i = f j  ⊢ i = j
  rcases lt_trichotomy i j with l | l | l
  --> l : i < j
  exacts [(h j hj i l e).elim, l, (h i hi j l e.symm).elim]

lemma Inj.on {α : Type} {n : ℕ} {f : ℕ → α} (h : Inj n f) : Set.InjOn f (range n) :=
  fun i hi j hj => h i (mem_range.1 hi) j (mem_range.1 hj)

lemma sum_perm {M : Type} [AddCommMonoid M] {n : ℕ} {p : ℕ → ℕ} (h : ∀ k, k < n → p k < n) (hi : Inj n p)
    (f : ℕ → M) : ∑ k ∈ range n, f k = ∑ k ∈ range n, f (p k) := by
  have e : (range n).image p = range n := by
    apply eq_of_subset_of_card_le
    --> ⊢ image p (range n) ⊆ range n
    · intro x hx
      --> x : ℕ;  hx : x ∈ image p (range n)  ⊢ x ∈ range n
      obtain ⟨t, ht, rfl⟩ := mem_image.1 hx
      --> t : ℕ;  ht : t ∈ range n;  hx : p t ∈ image p (range n)  ⊢ p t ∈ range n
      exact mem_range.2 (h t (mem_range.1 ht))
    --> ⊢ #(range n) ≤ #(image p (range n))
    · rw [card_image_of_injOn hi.on]
  rw [← sum_image hi.on, e]

lemma sum_divmod (a b : ℕ) (f : ℕ → ℕ → ℝ) :
    ∑ i ∈ range a, ∑ j ∈ range b, f i j = ∑ k ∈ range (a * b), f (k / b) (k % b) := by
  refine sum_enum (pos := fun i j => b * i + j) ⟨by simp, fun t ht => ?_⟩ f
  have : 0 < b := Nat.pos_of_ne_zero (by rintro rfl; simp at ht)
  exact ⟨(Nat.div_lt_iff_lt_mul this).2 ht, Nat.mod_lt _ this, Nat.div_add_mod _ _⟩

lemma prod_digits (K : ℕ) (n : ℕ → ℕ) (f : ℕ → ℕ → ℝ) :
    ∏ k ∈ range K, ∑ e ∈ range (n k), f k e =
      ∑ e ∈ range (∏ k ∈ range K, n k), ∏ k ∈ range K, f k (e / (∏ j ∈ range k, n j) % n k) := by
  induction K generalizing n f with
  --> ⊢ ∏ k ∈ range 0, ∑ e ∈ range (n k), f k e = ∑ e ∈ range (∏ k ∈ range 0, n k), ∏ k ∈ range 0, …
  | zero => simp
  | succ K ih =>
    --> ih : ∀ (n : ℕ → ℕ) (f : ℕ → ℕ → ℝ), ∏ k ∈ range K, ∑ e ∈ range (n k), f k e = ∑ e ∈ range (∏ k ∈ range K, n k), ∏ k ∈ range K, f k ((e / ∏ j ∈ range k, n j) % n k)
    --> ⊢ ∏ k ∈ range (K + 1), ∑ e ∈ range (n k), f k e = ∑ e ∈ range (∏ k ∈ range (K + 1), n k), ∏ k ∈ range (K + 1), …
    simp only [prod_range_succ', prod_range_zero, Nat.div_one]
    --> ⊢ (∏ k ∈ range K, ∑ e ∈ range (n (k + 1)), f (k + 1) e) * ∑ e ∈ range (n 0), f 0 e = ∑ x ∈ range ((∏ k ∈ range K, n (k + 1)) * n 0), (∏ x_1 ∈ range K, f (x_1 + 1) (x / ((∏ k ∈ range x_1, n (k + 1)) * n 0) % n (x_1 + 1))) * f 0 (x % n 0)
    rw [ih, sum_mul_sum, sum_divmod]
    --> ⊢ ∑ k ∈ …, (∏ k_1 ∈ range K, f (k_1 + 1) ((k / n 0 / ∏ j ∈ range k_1, n (j + 1)) % n (k_1 + 1))) * f 0 (k % n 0) = ∑ x ∈ range ((∏ k ∈ range K, n (k + 1)) * n 0), …
    simp only [Nat.div_div_eq_div_mul, mul_comm (n 0)]

lemma sum_gather {n m : ℕ} {D : ℕ → ℕ} (h : ∀ j, j < n → D j < m) (c v : ℕ → ℝ) :
    ∑ j ∈ range n, c j * v (D j) = ∑ d ∈ range m, (∑ j ∈ range n, if D j = d then c j else 0) * v d := by
  simp only [sum_mul]
  --> ⊢ ∑ j ∈ range n, c j * v (D j) = ∑ x ∈ range m, ∑ i ∈ range n, (if D i = x then c i else 0) * v x
  rw [sum_comm]
  --> ⊢ ∑ j ∈ range n, c j * v (D j) = ∑ y ∈ range n, ∑ x ∈ range m, (if D y = x then c y else 0) * v x
  exact sum_eq fun j hj => by simp [h j hj]

lemma sum_lookup {n m : ℕ} {D J : ℕ → ℕ} (h : ∀ j, j < n → D j < m ∧ J (D j) = j) (c v : ℕ → ℝ) :
    ∑ j ∈ range n, c j * v (D j) = ∑ d ∈ range m, (if J d < n ∧ D (J d) = d then c (J d) else 0) * v d := by
  rw [sum_gather fun j hj => (h j hj).1]
  refine sum_eq fun d _ => congrArg (· * v d) ?_
  split_ifs with t
  · rw [sum_one _ t.1, if_pos t.2]
    intro j hj ne
    exact if_neg fun e => ne (by rw [← e, (h j hj).2])
  · refine sum_eq_zero fun j hj => if_neg fun e => t ?_
    rw [← e, (h j (mem_range.1 hj)).2]; exact ⟨mem_range.1 hj, rfl⟩

lemma offset_dot (o : ℝ) (n : ℕ) (x y : ℕ → ℕ) :
    ((∑ s ∈ range n, x s * y s : ℕ) : ℝ) - o * (∑ s ∈ range n, ((x s : ℝ) - o / 2))
      - o * (∑ s ∈ range n, ((y s : ℝ) - o / 2))
      = ∑ s ∈ range n, ((x s : ℝ) - o) * ((y s : ℝ) - o) := by
  push_cast
  --> ⊢ ∑ x_1 ∈ range n, ↑(x x_1) * ↑(y x_1) - o * ∑ s ∈ range n, (↑(x s) - o / 2) - o * ∑ s ∈ range n, (↑(y s) - o / 2) = …
  simp only [mul_sum, ← sum_sub_distrib]
  --> ⊢ ∑ x_1 ∈ range n, (↑(x x_1) * ↑(y x_1) - o * (↑(x x_1) - o / 2) - o * (↑(y x_1) - o / 2)) = …
  exact sum_eq fun _ _ => by ring

/-! ## Sums of squares -/

section Squares
variable {E : Type} [NormedAddCommGroup E] [InnerProductSpace ℝ E]

lemma absorb (n : ℕ) (gap : ℕ → ℕ → ℝ) (w x : ℕ → ℝ) (hg : ∀ a b, 0 ≤ gap a b) (hw : ∀ a, a < n → 0 < w a) :
    ∑ a ∈ range n, ∑ b ∈ range n, gap a b * (x a * x b) ≤
      ∑ a ∈ range n, (∑ b ∈ range n, (gap a b + gap b a) * w b) / (2 * w a) * x a ^ 2 := by
  simp only [sum_div, sum_mul, add_mul, add_div, sum_add_distrib]
  --> ⊢ … ≤ ∑ x_1 ∈ range n, ∑ i ∈ range n, gap x_1 i * w i / (2 * w x_1) * x x_1 ^ 2 + ∑ x_1 ∈ range n, ∑ i ∈ range n, gap i x_1 * w i / (2 * w x_1) * x x_1 ^ 2
  rw [sum_comm (f := fun a b => gap b a * w b / (2 * w a) * x a ^ 2)]
  --> ⊢ … ≤ … + ∑ y ∈ range n, ∑ x_1 ∈ range n, gap y x_1 * w y / (2 * w x_1) * x x_1 ^ 2
  simp only [← sum_add_distrib]
  --> ⊢ … ≤ ∑ x_1 ∈ range n, ∑ x_2 ∈ range n, (gap x_1 x_2 * w x_2 / (2 * w x_1) * x x_1 ^ 2 + gap x_1 x_2 * w x_1 / (2 * w x_2) * x x_2 ^ 2)
  refine sum_le fun a ha => sum_le fun b hb => ?_
  --> a : ℕ;  ha : a < n;  b : ℕ;  hb : b < n
  --> ⊢ gap a b * (x a * x b) ≤ gap a b * w b / (2 * w a) * x a ^ 2 + gap a b * w a / (2 * w b) * x b ^ 2
  have := hw a ha; have := hw b hb; have := hg a b
  --> this✝¹ : 0 < w a;  this✝ : 0 < w b;  this : 0 ≤ gap a b
  have e : gap a b * w b / (2 * w a) * x a ^ 2 + gap a b * w a / (2 * w b) * x b ^ 2 =
      gap a b * (x a * x b) + gap a b * (w b * x a - w a * x b) ^ 2 / (2 * w a * w b) := by
    field_simp; /-> ⊢ gap a b * (w b ^ 2 * x a ^ 2 + w a ^ 2 * x b ^ 2) = gap a b * (w b * 2 * w a * x a * x b + (w b * x a - w a * x b) ^ 2) -/ ring
  rw [e]; /-> ⊢ gap a b * (x a * x b) ≤ gap a b * (x a * x b) + gap a b * (w b * x a - w a * x b) ^ 2 / (2 * w a * w b) -/ exact le_add_of_nonneg_right (by positivity)

lemma near (n : ℕ) (q t m : ℕ → ℝ) (B : ℝ) (h : ∀ d, |m d| ≤ B) :
    ∑ d ∈ range n, q d * m d ≤ ∑ d ∈ range n, t d * m d + (∑ d ∈ range n, |q d - t d|) * B := by
  rw [sum_mul, ← sum_add_distrib]
  --> ⊢ ∑ d ∈ range n, q d * m d ≤ ∑ x ∈ range n, (t x * m x + |q x - t x| * B)
  refine sum_le fun d _ => ?_
  --> d : ℕ;  x✝ : d < n  ⊢ q d * m d ≤ t d * m d + |q d - t d| * B
  have := (le_abs_self ((q d - t d) * m d)).trans ((abs_mul _ _).le.trans (mul_le_mul_of_nonneg_left (h d) (abs_nonneg _)))
  --> this : (q d - t d) * m d ≤ |q d - t d| * B
  linarith

lemma inner_rows (R n : ℕ) (len : ℕ → ℕ) (U V : ℕ → ℕ → ℕ → ℝ) (v w : ℕ → ℕ → E) :
    ∑ s ∈ range R, inner ℝ (∑ a ∈ range n, ∑ i ∈ range (len a), U a i s • v a i)
        (∑ a ∈ range n, ∑ i ∈ range (len a), V a i s • w a i) =
      ∑ a ∈ range n, ∑ b ∈ range n, ∑ i ∈ range (len a), ∑ j ∈ range (len b),
        (∑ s ∈ range R, U a i s * V b j s) * inner ℝ (v a i) (w b j) := by
  simp only [sum_inner]
  --> ⊢ ∑ x ∈ range R, ∑ x_1 ∈ range n, ∑ i ∈ range (len x_1), inner ℝ (U x_1 i x • v x_1 i) (∑ a ∈ range n, ∑ i ∈ range (len a), V a i x • w a i) = …
  simp only [inner_sum, real_inner_smul_left, real_inner_smul_right, sum_mul]
  --> ⊢ ∑ x ∈ range R, ∑ x_1 ∈ range n, ∑ x_2 ∈ range (len x_1), ∑ x_3 ∈ range n, ∑ x_4 ∈ range (len x_3), V x_3 x_4 x * (U x_1 x_2 x * inner ℝ (v x_1 x_2) (w x_3 x_4)) = ∑ x ∈ range n, ∑ x_1 ∈ range n, ∑ x_2 ∈ range (len x), ∑ x_3 ∈ range (len x_1), ∑ i ∈ range R, U x x_2 i * V x_1 x_3 i * inner ℝ (v x x_2) (w x_1 x_3)
  rw [sum_comm]; refine sum_eq fun a _ => ?_
  --> a : ℕ;  x✝ : a < n
  --> ⊢ ∑ x ∈ range R, ∑ x_1 ∈ range (len a), ∑ x_2 ∈ range n, ∑ x_3 ∈ range (len x_2), V x_2 x_3 x * (U a x_1 x * inner ℝ (v a x_1) (w x_2 x_3)) = ∑ x ∈ range n, ∑ x_1 ∈ range (len a), ∑ x_2 ∈ range (len x), ∑ i ∈ range R, U a x_1 i * V x x_2 i * inner ℝ (v a x_1) (w x x_2)
  rw [sum_comm, sum_comm (s := range n)]; refine sum_eq fun i _ => ?_
  --> i : ℕ;  x✝ : i < len a
  --> ⊢ ∑ x ∈ range R, ∑ x_1 ∈ range n, ∑ x_2 ∈ range (len x_1), V x_1 x_2 x * (U a i x * inner ℝ (v a i) (w x_1 x_2)) = ∑ x ∈ range n, ∑ x_1 ∈ range (len x), ∑ i_1 ∈ range R, U a i i_1 * V x x_1 i_1 * inner ℝ (v a i) (w x x_1)
  rw [sum_comm]; refine sum_eq fun b _ => ?_
  --> b : ℕ;  x✝ : b < n
  --> ⊢ ∑ x ∈ range R, ∑ x_1 ∈ range (len b), V b x_1 x * (U a i x * inner ℝ (v a i) (w b x_1)) = ∑ x ∈ range (len b), ∑ i_1 ∈ range R, U a i i_1 * V b x i_1 * inner ℝ (v a i) (w b x)
  rw [sum_comm]; /-> ⊢ ∑ y ∈ range (len b), ∑ x ∈ range R, V b y x * (U a i x * inner ℝ (v a i) (w b y)) = … -/ exact sum_eq fun j _ => sum_eq fun s _ => by ring

lemma sum_diagonal (n : ℕ) (len : ℕ → ℕ → ℕ) (h : ∀ a, a < n → 0 < len a a) (c : ℕ → ℝ) (m : ℕ → ℕ → ℕ → ℝ) :
    ∑ a ∈ range n, ∑ b ∈ range n, ∑ d ∈ range (len a b), (if a = b ∧ d = 0 then c a else 0) * m a b d =
      ∑ a ∈ range n, c a * m a a 0 := by
  refine sum_eq fun a ha => ?_
  --> a : ℕ;  ha : a < n
  --> ⊢ ∑ b ∈ range n, ∑ d ∈ range (len a b), (if a = b ∧ d = 0 then c a else 0) * m a b d = c a * m a a 0
  rw [sum_one a ha, sum_one 0 (h a ha)]
  --> ⊢ (if a = a ∧ 0 = 0 then c a else 0) * m a a 0 = c a * m a a 0
  · simp
  --> ⊢ ∀ i < len a a, i ≠ 0 → (if a = a ∧ i = 0 then c a else 0) * m a a i = 0
  · intro d _ ne; /-> d : ℕ;  a✝ : d < len a a;  ne : d ≠ 0  ⊢ (if a = a ∧ d = 0 then c a else 0) * m a a d = 0 -/ simp [ne]
  --> ⊢ ∀ i < n, i ≠ a → ∑ d ∈ range (len a i), (if a = i ∧ d = 0 then c a else 0) * m a i d = 0
  · intro b _ ne; /-> b : ℕ;  a✝ : b < n;  ne : b ≠ a  ⊢ ∑ d ∈ range (len a b), (if a = b ∧ d = 0 then c a else 0) * m a b d = 0 -/ simp [ne.symm]

end Squares

/-! ## Product operators -/

abbrev Mat := Matrix (Fin (twoS + 1)) (Fin (twoS + 1)) ℝ

section Tensor
variable {Λ : Type} [Fintype Λ] [DecidableEq Λ] (ψ : (Λ → Fin (twoS + 1)) → ℂ)

def tensor (f : Λ → Mat) : Operator Λ := .of fun s t => ((∏ x, f x (s x) (t x) : ℝ) : ℂ)

lemma tensor_mul (f g : Λ → Mat) : (tensor f)ᴴ * tensor g = tensor fun x => (f x)ᵀ * g x := by
  ext s t
  --> s t : Λ → Fin (twoS + 1)  ⊢ ((tensor f)ᴴ * tensor g) s t = tensor (fun x => (f x)ᵀ * g x) s t
  simp only [tensor, Matrix.mul_apply, Matrix.conjTranspose_apply, Matrix.of_apply, Complex.star_def,
    Complex.conj_ofReal, Matrix.transpose_apply]
  --> ⊢ ∑ j, ↑(∏ x, f x (j x) (s x)) * ↑(∏ x, g x (j x) (t x)) = ↑(∏ x, ∑ j, f x j (s x) * g x j (t x))
  rw [Fintype.prod_sum]
  --> ⊢ ∑ j, ↑(∏ x, f x (j x) (s x)) * ↑(∏ x, g x (j x) (t x)) = ↑(∑ x, ∏ i, f i (x i) (s i) * g i (x i) (t i))
  simp only [prod_mul_distrib, Complex.ofReal_sum, Complex.ofReal_mul]

def ev (f : Λ → Mat) : ℝ := ∑ s, ∑ t, (star (ψ s) * ψ t).re * ∏ x, f x (s x) (t x)

lemma mean_tensor (f : Λ → Mat) : mean (tensor f) ψ = ev ψ f := by
  simp only [mean, ev, tensor, dotProduct, Matrix.mulVec, Matrix.of_apply, mul_sum, Complex.re_sum, Pi.star_apply]
  --> ⊢ ∑ x, ∑ i, (star (ψ x) * (↑(∏ x_1, f x_1 (x x_1) (i x_1)) * ψ i)).re = ∑ s, ∑ t, (star (ψ s) * ψ t).re * ∏ x, f x (s x) (t x)
  refine sum_congr rfl fun s _ => sum_congr rfl fun t _ => ?_
  --> s : Λ → Fin (twoS + 1);  x✝¹ : s ∈ univ;  t : Λ → Fin (twoS + 1);  x✝ : t ∈ univ
  --> ⊢ (star (ψ s) * (↑(∏ x, f x (s x) (t x)) * ψ t)).re = (star (ψ s) * ψ t).re * ∏ x, f x (s x) (t x)
  rw [← Complex.re_mul_ofReal]; congr 1; /-> ⊢ star (ψ s) * (↑(∏ x, f x (s x) (t x)) * ψ t) = star (ψ s) * ψ t * ↑(∏ x, f x (s x) (t x)) -/ ring

def applied (f : Λ → Mat) : PiLp 2 fun _ : Λ → Fin (twoS + 1) => ℂ := WithLp.toLp 2 (tensor f *ᵥ ψ)

lemma inner_applied (f g : Λ → Mat) : inner ℝ (applied ψ f) (applied ψ g) = ev ψ fun x => (f x)ᵀ * g x := by
  rw [← mean_tensor, ← tensor_mul, mean, ← Matrix.mulVec_mulVec, Matrix.dotProduct_mulVec, ← Matrix.star_mulVec,
    PiLp.inner_apply, dotProduct, Complex.re_sum]
  --> ⊢ ∑ i, inner ℝ ((applied ψ f).ofLp i) ((applied ψ g).ofLp i) = ∑ i, (star (tensor f *ᵥ ψ) i * (tensor g *ᵥ ψ) i).re
  refine sum_congr rfl fun s _ => ?_
  --> s : Λ → Fin (twoS + 1);  x✝ : s ∈ univ
  --> ⊢ inner ℝ ((applied ψ f).ofLp s) ((applied ψ g).ofLp s) = (star (tensor f *ᵥ ψ) s * (tensor g *ᵥ ψ) s).re
  rw [Complex.inner, mul_comm]; /-> ⊢ ((starRingEnd ℂ) ((applied ψ f).ofLp s) * (applied ψ g).ofLp s).re = … -/ rfl

lemma ev_smul (c : Λ → ℝ) (f : Λ → Mat) : ev ψ (fun x => c x • f x) = (∏ x, c x) * ev ψ f := by
  simp only [ev, Matrix.smul_apply, smul_eq_mul, prod_mul_distrib, mul_sum]
  --> ⊢ ∑ x, ∑ x_1, (star (ψ x) * ψ x_1).re * ((∏ x, c x) * ∏ x_2, f x_2 (x x_2) (x_1 x_2)) = ∑ x, ∑ i, (∏ x, c x) * ((star (ψ x) * ψ i).re * ∏ x_1, f x_1 (x x_1) (i x_1))
  exact sum_congr rfl fun s _ => sum_congr rfl fun t _ => by ring

lemma ev_bound (hψ : IsState ψ) (f : Λ → Mat) (ν : Λ → ℝ) (hs : ∀ x i j, |f x i j| = |f x j i|)
    (hν : ∀ x i, ∑ j, |f x i j| ≤ ν x) : |ev ψ f| ≤ ∏ x, ν x := by
  have row : ∑ s : Λ → Fin (twoS + 1), ∑ t : Λ → Fin (twoS + 1), ‖ψ s‖ ^ 2 * ∏ x, |f x (s x) (t x)| ≤ ∏ x, ν x := by
    rw [← one_mul (∏ x, ν x), ← hψ, sum_mul]
    --> ⊢ ∑ s, ∑ t, ‖ψ s‖ ^ 2 * ∏ x, |f x (s x) (t x)| ≤ ∑ i, ‖ψ i‖ ^ 2 * ∏ x, ν x
    refine sum_le_sum fun s _ => ?_
    --> s : Λ → Fin (twoS + 1);  x✝ : s ∈ univ
    --> ⊢ ∑ t, ‖ψ s‖ ^ 2 * ∏ x, |f x (s x) (t x)| ≤ ‖ψ s‖ ^ 2 * ∏ x, ν x
    rw [← mul_sum, ← Fintype.prod_sum fun x j => |f x (s x) j|]
    --> ⊢ ‖ψ s‖ ^ 2 * ∏ i, ∑ j, |f i (s i) j| ≤ ‖ψ s‖ ^ 2 * ∏ x, ν x
    exact mul_le_mul_of_nonneg_left (prod_le_prod (fun _ _ => by positivity) fun x _ => hν x _) (by positivity)
  have col : ∑ s : Λ → Fin (twoS + 1), ∑ t : Λ → Fin (twoS + 1), ‖ψ t‖ ^ 2 * ∏ x, |f x (s x) (t x)| ≤ ∏ x, ν x := by
    rw [sum_comm]
    --> ⊢ ∑ y, ∑ x, ‖ψ y‖ ^ 2 * ∏ x_1, |f x_1 (x x_1) (y x_1)| ≤ ∏ x, ν x
    refine le_of_eq_of_le (sum_congr rfl fun s _ => sum_congr rfl fun t _ => ?_) row
    --> s : Λ → Fin (twoS + 1);  x✝¹ : s ∈ univ;  t : Λ → Fin (twoS + 1);  x✝ : t ∈ univ
    --> ⊢ ‖ψ s‖ ^ 2 * ∏ x, |f x (t x) (s x)| = ‖ψ s‖ ^ 2 * ∏ x, |f x (s x) (t x)|
    rw [prod_congr rfl fun x _ => hs x _ _]
  have : 2 * |ev ψ f| ≤ _ := le_trans ?_ (add_le_add row col)
  --> this : 2 * |ev ψ f| ≤ ∏ x, ν x + ∏ x, ν x
  · linarith
  --> ⊢ 2 * |ev ψ f| ≤ ∑ s, ∑ t, ‖ψ s‖ ^ 2 * ∏ x, |f x (s x) (t x)| + ∑ s, ∑ t, ‖ψ t‖ ^ 2 * ∏ x, |f x (s x) (t x)|
  simp only [← sum_add_distrib]
  --> ⊢ 2 * |ev ψ f| ≤ ∑ x, ∑ x_1, (‖ψ x‖ ^ 2 * ∏ x_2, |f x_2 (x x_2) (x_1 x_2)| + ‖ψ x_1‖ ^ 2 * ∏ x_2, |f x_2 (x x_2) (x_1 x_2)|)
  rw [← le_div_iff₀' two_pos, sum_div]
  --> ⊢ |ev ψ f| ≤ ∑ i, (∑ x, (‖ψ i‖ ^ 2 * ∏ x_1, |f x_1 (i x_1) (x x_1)| + ‖ψ x‖ ^ 2 * ∏ x_1, |f x_1 (i x_1) (x x_1)|)) / 2
  refine (abs_sum_le_sum_abs _ _).trans (sum_le_sum fun s _ => ?_)
  --> s : Λ → Fin (twoS + 1);  x✝ : s ∈ univ
  --> ⊢ |∑ t, (star (ψ s) * ψ t).re * ∏ x, f x (s x) (t x)| ≤ (∑ x, (‖ψ s‖ ^ 2 * ∏ x_1, |f x_1 (s x_1) (x x_1)| + ‖ψ x‖ ^ 2 * ∏ x_1, |f x_1 (s x_1) (x x_1)|)) / 2
  rw [sum_div]
  --> ⊢ … ≤ ∑ i, (‖ψ s‖ ^ 2 * ∏ x, |f x (s x) (i x)| + ‖ψ i‖ ^ 2 * ∏ x, |f x (s x) (i x)|) / 2
  refine (abs_sum_le_sum_abs _ _).trans (sum_le_sum fun t _ => ?_)
  --> t : Λ → Fin (twoS + 1);  x✝ : t ∈ univ
  --> ⊢ |…| ≤ (‖ψ s‖ ^ 2 * ∏ x, |f x (s x) (t x)| + ‖ψ t‖ ^ 2 * ∏ x, |f x (s x) (t x)|) / 2
  rw [abs_mul, abs_prod, ← add_mul, mul_div_right_comm]
  --> ⊢ |(star (ψ s) * ψ t).re| * ∏ x, |f x (s x) (t x)| ≤ (‖ψ s‖ ^ 2 + ‖ψ t‖ ^ 2) / 2 * ∏ x, |f x (s x) (t x)|
  refine mul_le_mul_of_nonneg_right ((Complex.abs_re_le_norm _).trans ?_) (by positivity)
  --> ⊢ ‖star (ψ s) * ψ t‖ ≤ (‖ψ s‖ ^ 2 + ‖ψ t‖ ^ 2) / 2
  rw [norm_mul, norm_star]; /-> ⊢ ‖ψ s‖ * ‖ψ t‖ ≤ (‖ψ s‖ ^ 2 + ‖ψ t‖ ^ 2) / 2 -/ nlinarith [sq_nonneg (‖ψ s‖ - ‖ψ t‖)]

/-- The word with letter `u k` at site `s k`, and the identity, which is letter 0, elsewhere. -/
def mon (K : ℕ) (s : ℕ → Λ) (u : ℕ → ℕ) (y : Λ) : ℕ := ∑ k ∈ range K, if s k = y then u k else 0

lemma mon_congr {K : ℕ} {s s' : ℕ → Λ} {u u' : ℕ → ℕ} (h : ∀ k, k < K → s k = s' k ∧ u k = u' k) :
    mon K s u = mon K s' u' := funext fun y => sum_eq fun k hk => by rw [(h k hk).1, (h k hk).2]

lemma mon_at {K : ℕ} {s : ℕ → Λ} (hs : Inj K s) (u : ℕ → ℕ) {k : ℕ} (hk : k < K) : mon K s u (s k) = u k := by
  rw [mon, sum_one k hk fun i hi ne => if_neg fun e => ne (hs i hi k hk e), if_pos rfl]

omit [Fintype Λ] in
lemma mon_off {K : ℕ} {s : ℕ → Λ} (u : ℕ → ℕ) {y : Λ} (h : y ∉ (range K).image s) : mon K s u y = 0 :=
  sum_eq_zero fun k hk => if_neg fun e => h (mem_image.2 ⟨k, hk, e⟩)

lemma mon_push {K n : ℕ} (s : ℕ → Λ) (p u : ℕ → ℕ) (h : ∀ j, j < n → p j < K) :
    mon n (fun j => s (p j)) u = mon K s (mon n p u) := by
  funext y
  --> y : Λ  ⊢ mon n (fun j => s (p j)) u y = mon K s (mon n p u) y
  simp only [mon, ite_sum_zero]
  --> ⊢ (∑ x ∈ range n, if s (p x) = y then u x else 0) = ∑ k ∈ range K, ∑ x ∈ range n, if s k = y then if p x = k then u x else 0 else 0
  rw [sum_comm]
  --> ⊢ … = ∑ y_1 ∈ range n, ∑ x ∈ range K, if s x = y then if p y_1 = x then u y_1 else 0 else 0
  refine sum_eq fun j hj => ?_
  --> j : ℕ;  hj : j < n
  --> ⊢ (if s (p j) = y then u j else 0) = ∑ x ∈ range K, if s x = y then if p j = x then u j else 0 else 0
  rw [sum_one (p j) (h j hj)]
  --> ⊢ (if s (p j) = y then u j else 0) = if s (p j) = y then if p j = p j then u j else 0 else 0
  · simp
  --> ⊢ ∀ i < K, i ≠ p j → (if s i = y then if p j = i then u j else 0 else 0) = 0
  · intro k _ ne; /-> k : ℕ;  a✝ : k < K;  ne : k ≠ p j  ⊢ (if s k = y then if p j = k then u j else 0 else 0) = 0 -/ simp [ne.symm]

lemma prod_mon {K : ℕ} {s : ℕ → Λ} (hs : Inj K s) (u v : ℕ → ℕ) (f : Λ → ℕ → ℕ → ℝ) :
    ∏ y, f y (mon K s u y) (mon K s v y) =
      (∏ k ∈ range K, f (s k) (u k) (v k)) * ∏ y ∈ ((range K).image s)ᶜ, f y 0 0 := by
  rw [← prod_mul_prod_compl ((range K).image s), prod_image hs.on]
  --> ⊢ (∏ x ∈ range K, f (s x) (mon K s u (s x)) (mon K s v (s x))) * ∏ i ∈ (image s (range K))ᶜ, f i (mon K s u i) (mon K s v i) = …
  congr 1
  --> ⊢ ∏ x ∈ range K, f (s x) (mon K s u (s x)) (mon K s v (s x)) = ∏ k ∈ range K, f (s k) (u k) (v k)
  · exact prod_congr rfl fun k hk => by rw [mon_at hs u (mem_range.1 hk), mon_at hs v (mem_range.1 hk)]
  --> ⊢ ∏ i ∈ (image s (range K))ᶜ, f i (mon K s u i) (mon K s v i) = ∏ y ∈ (image s (range K))ᶜ, f y 0 0
  · exact prod_congr rfl fun y hy => by rw [mon_off u (mem_compl.1 hy), mon_off v (mem_compl.1 hy)]

lemma mon_lt {K n : ℕ} {s : ℕ → Λ} (hs : Inj K s) {u : ℕ → ℕ} (h : ∀ k, k < K → u k < n) (h0 : 0 < n) (y : Λ) :
    mon K s u y < n := by
  by_cases hy : y ∈ (range K).image s
  --> hy : y ∈ image s (range K)
  · obtain ⟨k, hk, rfl⟩ := mem_image.1 hy
    --> k : ℕ;  hk : k ∈ range K;  hy : s k ∈ image s (range K)  ⊢ mon K s u (s k) < n
    rw [mon_at hs u (mem_range.1 hk)]; /-> ⊢ u k < n -/ exact h k (mem_range.1 hk)
  --> hy : y ∉ image s (range K)
  · rwa [mon_off u hy]

lemma tensor_single (x : Λ) (M : Mat) (s t : Λ → Fin (twoS + 1)) :
    tensor (fun y => if x = y then M else 1) s t = if ∀ y, y ≠ x → s y = t y then (M (s x) (t x) : ℂ) else 0 := by
  simp only [tensor, Matrix.of_apply]
  --> ⊢ ↑(∏ x_1, (if x = x_1 then M else 1) (s x_1) (t x_1)) = …
  split_ifs with h
  --> h : ∀ (y : Λ), y ≠ x → s y = t y
  --> ⊢ ↑(∏ x_1, (if x = x_1 then M else 1) (s x_1) (t x_1)) = ↑(M (s x) (t x))
  · rw [Fintype.prod_eq_single x, if_pos rfl]
    --> ⊢ ∀ (x_1 : Λ), x_1 ≠ x → (if x = x_1 then M else 1) (s x_1) (t x_1) = 1
    intro y hy; /-> y : Λ;  hy : y ≠ x  ⊢ (if x = y then M else 1) (s y) (t y) = 1 -/ rw [if_neg hy.symm, h y hy, Matrix.one_apply_eq]
  --> h : ¬∀ (y : Λ), y ≠ x → s y = t y  ⊢ ↑(∏ x_1, (if x = x_1 then M else 1) (s x_1) (t x_1)) = 0
  · push Not at h
    --> h : ∃ y, y ≠ x ∧ s y ≠ t y
    obtain ⟨y, hy, ne⟩ := h
    --> y : Λ;  hy : y ≠ x;  ne : s y ≠ t y
    rw [prod_eq_zero (mem_univ y), Complex.ofReal_zero]
    --> ⊢ (if x = y then M else 1) (s y) (t y) = 0
    rw [if_neg hy.symm, Matrix.one_apply_ne ne]

end Tensor

/-! ## Letters -/

open Numerics

def root (i : Fin (twoS + 1)) : ℝ := √(Nat.choose twoS i)

lemma choose_pos' (i : Fin (twoS + 1)) : (0 : ℝ) < Nat.choose twoS i :=
  Nat.cast_pos.2 (Nat.choose_pos (Nat.le_of_lt_succ i.2))
lemma root_pos (i) : 0 < root i := Real.sqrt_pos.2 (choose_pos' i)
lemma root_sq (i) : root i ^ 2 = Nat.choose twoS i := Real.sq_sqrt (choose_pos' i).le
lemma twice_eq : twice = twoS := rfl
lemma dim_eq : dim = dimension := rfl

def N (u : ℕ) : Mat := .of fun i j => letter u i j * root j / root i

lemma signOf_eq (k : ℕ) : signOf k = (-1) ^ k := by
  rw [neg_one_pow_eq_pow_mod_two, signOf]
  rcases Nat.mod_two_eq_zero_or_one k with e | e <;> simp [e]

section Letters
variable (h : Facts)
include h

lemma N_zero : N 0 = 1 := by
  ext i j
  --> i j : Fin (twoS + 1)  ⊢ N 0 i j = 1 i j
  simp only [N, Matrix.of_apply, (h.letter_ok i i.2 j j.2).1, Matrix.one_apply, Fin.val_inj]
  --> ⊢ ↑(if i = j then 1 else 0) * root j / root i = if i = j then 1 else 0
  split_ifs with e
  --> e : i = j  ⊢ ↑1 * root j / root i = 1
  · rw [e, Nat.cast_one, one_mul, div_self (root_pos j).ne']
  --> e : ¬i = j  ⊢ ↑0 * root j / root i = 0
  · simp

lemma N_transpose {u : ℕ} (hu : u < nLet) : (N u)ᵀ = ((-1 : ℝ) ^ odd u) • N u := by
  ext i j
  --> i j : Fin (twoS + 1)  ⊢ (N u)ᵀ i j = ((-1) ^ odd u • N u) i j
  have := h.transpose_ok u hu i i.2 j j.2
  --> this : letter u ↑j ↑i * ↑(twice.choose ↑i) = signOf (odd u) * letter u ↑i ↑j * ↑(twice.choose ↑j)
  rw [twice_eq, ← root_sq, ← root_sq, signOf_eq] at this
  --> this : letter u ↑j ↑i * root i ^ 2 = (-1) ^ odd u * letter u ↑i ↑j * root j ^ 2
  have hi := root_pos i; have hj := root_pos j
  --> hi : 0 < root i;  hj : 0 < root j
  simp only [N, Matrix.transpose_apply, Matrix.of_apply, Matrix.smul_apply, smul_eq_mul]
  --> ⊢ letter u ↑j ↑i * root i / root j = (-1) ^ odd u * (letter u ↑i ↑j * root j / root i)
  field_simp; /-> ⊢ letter u ↑j ↑i * root i ^ 2 = root j ^ 2 * (-1) ^ odd u * letter u ↑i ↑j -/ linarith

lemma N_mul {u v : ℕ} (hu : u < nLow) (hv : v < nLow) (i j) :
    ((N u)ᵀ * N v) i j = ∑ e ∈ range (mulLen u v), mulCoef u v e * N (mulLet u v e) i j := by
  have := h.mul_ok u hu v hv i i.2 j j.2
  --> this : signOf (odd u) * ∑ k ∈ range (twice + 1), letter u (↑i) k * letter v k ↑j = ∑ e ∈ range (mulLen u v), mulCoef u v e * letter (mulLet u v e) ↑i ↑j
  rw [N_transpose h (hu.trans_le h.sizes_ok.2.1)]
  --> ⊢ ((-1) ^ odd u • N u * N v) i j = ∑ e ∈ range (mulLen u v), mulCoef u v e * N (mulLet u v e) i j
  simp only [N, Matrix.mul_apply, Matrix.of_apply, Matrix.smul_apply, smul_eq_mul]
  --> ⊢ ∑ j_1, (-1) ^ odd u * (letter u ↑i ↑j_1 * root j_1 / root i) * (letter v ↑j_1 ↑j * root j / root j_1) = ∑ e ∈ range (mulLen u v), mulCoef u v e * (letter (mulLet u v e) ↑i ↑j * root j / root i)
  conv_rhs => simp only [mul_div_assoc, ← mul_assoc]; rw [← sum_mul, ← this, twice_eq, Finset.sum_range, signOf_eq, mul_sum, sum_mul]
  --> ⊢ … = ∑ i_1, (-1) ^ odd u * (letter u ↑i ↑i_1 * letter v ↑i_1 ↑j) * (root j / root i)
  refine sum_congr rfl fun k _ => ?_
  --> k : Fin (twoS + 1);  x✝ : k ∈ univ
  --> ⊢ (-1) ^ odd u * (letter u ↑i ↑k * root k / root i) * (letter v ↑k ↑j * root j / root k) = (-1) ^ odd u * (letter u ↑i ↑k * letter v ↑k ↑j) * (root j / root i)
  have := root_pos k; have := root_pos i
  --> this✝ : 0 < root k;  this : 0 < root i
  field_simp

def up : Mat := .of fun i j => ((if i.val = j.val + 1 then twoS - j.val else 0 : ℕ) : ℝ) * root j / root i

omit h in
lemma root_step {i j : Fin (twoS + 1)} (e : i.val = j.val + 1) :
    root i ^ 2 * (j.val + 1) = root j ^ 2 * ((twoS - j.val : ℕ) : ℝ) := by
  rw [root_sq, root_sq, e]; /-> ⊢ ↑(twoS.choose (↑j + 1)) * (↑↑j + 1) = ↑(twoS.choose ↑j) * ↑(twoS - ↑j) -/ exact_mod_cast Nat.choose_succ_right_eq twoS j

omit h in
lemma raising_eq (i j) : raising i j = (up i j : ℝ) := by
  simp only [raising, up, Matrix.of_apply]
  --> ⊢ (if ↑i = ↑j + 1 then ↑√((↑↑j + 1) * (↑twoS - ↑↑j)) else 0) = ↑(↑(if ↑i = ↑j + 1 then twoS - ↑j else 0) * root j / root i)
  split_ifs with e
  --> e : ↑i = ↑j + 1  ⊢ ↑√((↑↑j + 1) * (↑twoS - ↑↑j)) = ↑(↑(twoS - ↑j) * root j / root i)
  · have hi := root_pos i; have hj := root_pos j; have := root_step e
    --> hi : 0 < root i;  hj : 0 < root j;  this : root i ^ 2 * (↑↑j + 1) = root j ^ 2 * ↑(twoS - ↑j)
    rw [← Nat.cast_sub (Nat.le_of_lt_succ j.2), Complex.ofReal_inj, Real.sqrt_eq_iff_mul_self_eq (by positivity) (by positivity)]
    --> ⊢ (↑↑j + 1) * ↑(twoS - ↑j) = ↑(twoS - ↑j) * root j / root i * (↑(twoS - ↑j) * root j / root i)
    generalize ((twoS - j.val : ℕ) : ℝ) = x at *
    --> x : ℝ;  this : root i ^ 2 * (↑↑j + 1) = root j ^ 2 * x
    --> ⊢ (↑↑j + 1) * x = x * root j / root i * (x * root j / root i)
    field_simp; /-> ⊢ (↑↑j + 1) * x * root i ^ 2 = x ^ 2 * root j ^ 2 -/ linear_combination x * this
  --> e : ¬↑i = ↑j + 1  ⊢ 0 = ↑(↑0 * root j / root i)
  · simp

omit h in
lemma down_eq (i j : Fin (twoS + 1)) : up j i = ((if j.val = i.val + 1 then j.val else 0 : ℕ) : ℝ) * root j / root i := by
  simp only [up, Matrix.of_apply]
  --> ⊢ ↑(if ↑j = ↑i + 1 then twoS - ↑i else 0) * root i / root j = ↑(if ↑j = ↑i + 1 then ↑j else 0) * root j / root i
  split_ifs with e
  --> e : ↑j = ↑i + 1  ⊢ ↑(twoS - ↑i) * root i / root j = ↑↑j * root j / root i
  · have hi := root_pos i; have hj := root_pos j; have := root_step e
    --> hi : 0 < root i;  hj : 0 < root j;  this : root j ^ 2 * (↑↑i + 1) = root i ^ 2 * ↑(twoS - ↑i)
    rw [e, Nat.cast_succ]
    --> ⊢ ↑(twoS - ↑i) * root i / root j = (↑↑i + 1) * root j / root i
    generalize ((twoS - i.val : ℕ) : ℝ) = x at *
    --> x : ℝ;  this : root j ^ 2 * (↑↑i + 1) = root i ^ 2 * x
    --> ⊢ x * root i / root j = (↑↑i + 1) * root j / root i
    field_simp; /-> ⊢ x * root i ^ 2 = root j ^ 2 * (↑↑i + 1) -/ linarith
  --> e : ¬↑j = ↑i + 1  ⊢ ↑0 * root i / root j = ↑0 * root j / root i
  · simp

lemma spinMatrix_eq (a : Fin 3) : ∃ c : ℂ, star c * c = 1 / 4 ∧
    ∀ i j, spinMatrix a i j = c * N (a + 1) i j ∧ spinMatrix a i j = star c * N (a + 1) j i := by
  have n1 (i j) : N 1 i j = up i j + up j i := by
    rw [down_eq i j]; simp only [N, up, Matrix.of_apply, (h.letter_ok i i.2 j j.2).2.1, twice_eq]; /-> ⊢ (↑(if ↑i = ↑j + 1 then twoS - ↑j else 0) + ↑(if ↑j = ↑i + 1 then ↑j else 0)) * root j / root i = ↑(if ↑i = ↑j + 1 then twoS - ↑j else 0) * root j / root i + ↑(if ↑j = ↑i + 1 then ↑j else 0) * root j / root i -/ ring
  have n2 (i j) : N 2 i j = up i j - up j i := by
    rw [down_eq i j]; simp only [N, up, Matrix.of_apply, (h.letter_ok i i.2 j j.2).2.2.1, twice_eq]; /-> ⊢ (↑(if ↑i = ↑j + 1 then twoS - ↑j else 0) - ↑(if ↑j = ↑i + 1 then ↑j else 0)) * root j / root i = ↑(if ↑i = ↑j + 1 then twoS - ↑j else 0) * root j / root i - ↑(if ↑j = ↑i + 1 then ↑j else 0) * root j / root i -/ ring
  have n3 (i j) : N 3 i j = if i = j then 2 * (i.val : ℝ) - twoS else 0 := by
    simp only [N, Matrix.of_apply, (h.letter_ok i i.2 j j.2).2.2.2, twice_eq, Fin.val_inj]
    --> ⊢ (if i = j then 2 * ↑↑i - ↑twoS else 0) * root j / root i = if i = j then 2 * ↑↑i - ↑twoS else 0
    split_ifs with e
    --> e : i = j  ⊢ (2 * ↑↑i - ↑twoS) * root j / root i = 2 * ↑↑i - ↑twoS
    · rw [e, mul_div_cancel_right₀ _ (root_pos j).ne']
    --> e : ¬i = j  ⊢ 0 * root j / root i = 0
    · simp
  match a with
  | 0 =>
    --> ⊢ ∃ c, star c * c = 1 / 4 ∧ ∀ (i j : Fin (twoS + 1)), spinMatrix 0 i j = c * ↑(N (↑0 + 1) i j) ∧ spinMatrix 0 i j = star c * ↑(N (↑0 + 1) j i)
    refine ⟨1 / 2, by norm_num, fun i j => ?_⟩
    --> i j : Fin (twoS + 1)
    --> ⊢ spinMatrix 0 i j = 1 / 2 * ↑(N (↑0 + 1) i j) ∧ spinMatrix 0 i j = star (1 / 2) * ↑(N (↑0 + 1) j i)
    show (1 / 2 : ℂ) * (raising i j + star (raising j i)) = _ * (N 1 i j : ℂ) ∧ (1 / 2 : ℂ) * (raising i j + star (raising j i)) = _ * (N 1 j i : ℂ)
    --> ⊢ 1 / 2 * (raising i j + star (raising j i)) = 1 / 2 * ↑(N 1 i j) ∧ 1 / 2 * (raising i j + star (raising j i)) = star (1 / 2) * ↑(N 1 j i)
    simp [raising_eq, n1, add_comm]
  | 1 =>
    --> ⊢ ∃ c, star c * c = 1 / 4 ∧ ∀ (i j : Fin (twoS + 1)), spinMatrix 1 i j = c * ↑(N (↑1 + 1) i j) ∧ spinMatrix 1 i j = star c * ↑(N (↑1 + 1) j i)
    refine ⟨-Complex.I / 2, by simp [Complex.ext_iff]; norm_num, fun i j => ?_⟩
    --> i j : Fin (twoS + 1)
    --> ⊢ spinMatrix 1 i j = -Complex.I / 2 * ↑(N (↑1 + 1) i j) ∧ spinMatrix 1 i j = star (-Complex.I / 2) * ↑(N (↑1 + 1) j i)
    show (-Complex.I / 2) * (raising i j - star (raising j i)) = _ * (N 2 i j : ℂ) ∧ (-Complex.I / 2) * (raising i j - star (raising j i)) = _ * (N 2 j i : ℂ)
    --> ⊢ -Complex.I / 2 * (raising i j - star (raising j i)) = -Complex.I / 2 * ↑(N 2 i j) ∧ -Complex.I / 2 * (raising i j - star (raising j i)) = star (-Complex.I / 2) * ↑(N 2 j i)
    simp [raising_eq, n2]; /-> ⊢ -Complex.I / 2 * (↑(up i j) - ↑(up j i)) = Complex.I / 2 * (↑(up j i) - ↑(up i j)) -/ ring
  | 2 =>
    --> ⊢ ∃ c, star c * c = 1 / 4 ∧ ∀ (i j : Fin (twoS + 1)), spinMatrix 2 i j = c * ↑(N (↑2 + 1) i j) ∧ spinMatrix 2 i j = star c * ↑(N (↑2 + 1) j i)
    refine ⟨1 / 2, by norm_num, fun i j => ?_⟩
    --> i j : Fin (twoS + 1)
    --> ⊢ spinMatrix 2 i j = 1 / 2 * ↑(N (↑2 + 1) i j) ∧ spinMatrix 2 i j = star (1 / 2) * ↑(N (↑2 + 1) j i)
    show (if i = j then (i.val - twoS / 2 : ℂ) else 0) = _ * (N 3 i j : ℂ) ∧ (if i = j then (i.val - twoS / 2 : ℂ) else 0) = _ * (N 3 j i : ℂ)
    --> ⊢ (if i = j then ↑↑i - ↑twoS / 2 else 0) = 1 / 2 * ↑(N 3 i j) ∧ (if i = j then ↑↑i - ↑twoS / 2 else 0) = star (1 / 2) * ↑(N 3 j i)
    rw [n3, n3, show star (1 / 2 : ℂ) = 1 / 2 by simp]
    --> ⊢ … = 1 / 2 * ↑(if i = j then 2 * ↑↑i - ↑twoS else 0) ∧ … = 1 / 2 * ↑(if j = i then 2 * ↑↑j - ↑twoS else 0)
    by_cases e : i = j
    --> e : i = j
    · simp only [e, if_true, and_self, Complex.ofReal_sub, Complex.ofReal_mul, Complex.ofReal_natCast, Complex.ofReal_ofNat]; /-> ⊢ ↑↑j - ↑twoS / 2 = 1 / 2 * (2 * ↑↑j - ↑twoS) -/ ring
    --> e : ¬i = j
    · simp only [if_neg e, if_neg (Ne.symm e), Complex.ofReal_zero, mul_zero, and_self]

end Letters
end Bootstrap
end

/-! ## A state averaged over the symmetries of the torus -/

noncomputable section
namespace Bootstrap
open Finset Numerics

variable {L : ℕ} [NeZero L]

abbrev unit (k : Fin dimension) : Site L := Pi.single k 1

/-- The permutations of the sites that permute the bonds. -/
def Aut (L : ℕ) [NeZero L] : Subgroup (Equiv.Perm (Site L)) where
  carrier := {π | ∀ f : Site L → Site L → ℝ, (∀ x y, f x y = f y x) →
    ∑ k, ∑ x, f (π x) (π (x + unit k)) = ∑ k, ∑ x, f x (x + unit k)}
  one_mem' := fun _ _ => rfl
  mul_mem' := fun {a b} ha hb f hf => (hb (fun x y => f (a x) (a y)) fun _ _ => hf _ _).trans (ha f hf)
  inv_mem' := fun {a} ha f hf => by
    --> ⊢ ∑ k, ∑ x, f (a⁻¹ x) (a⁻¹ (x + unit k)) = ∑ k, ∑ x, f x (x + unit k)
    rw [← ha (fun x y => f (a⁻¹ x) (a⁻¹ y)) fun _ _ => hf _ _]
    --> ⊢ ∑ k, ∑ x, f (a⁻¹ (a x)) (a⁻¹ (a (x + unit k))) = ∑ k, ∑ x, f x (x + unit k)
    simp only [Equiv.Perm.coe_inv, Equiv.symm_apply_apply]

instance : Fintype (Aut L) := Fintype.ofFinite _

def IsSym (f : Site L → Site L) : Prop := ∃ π ∈ Aut L, ⇑π = f

lemma IsSym.shift {f : Site L → Site L} (hf : IsSym f) (t : Site L) : IsSym fun x => f x + t := by
  obtain ⟨π, hπ, rfl⟩ := hf
  --> π : Equiv.Perm (Site L);  hπ : π ∈ Aut L  ⊢ IsSym fun x => π x + t
  refine ⟨Equiv.addRight t * π, mul_mem (fun f _ => sum_congr rfl fun k _ => ?_) hπ, rfl⟩
  --> f : Site L → Site L → ℝ;  x✝¹ : ∀ (x y : Site L), f x y = f y x;  k : Fin dimension;  x✝ : k ∈ univ
  --> ⊢ ∑ x, f ((Equiv.addRight t) x) ((Equiv.addRight t) (x + unit k)) = ∑ x, f x (x + unit k)
  exact Fintype.sum_equiv (Equiv.addRight t) _ _ fun x => by simp only [Equiv.coe_addRight, add_right_comm]

lemma IsSym.sub {f : Site L → Site L} (hf : IsSym f) (t : Site L) : IsSym fun x => f x - t := by
  simpa only [sub_eq_add_neg] using hf.shift (-t)

lemma isSym_shift (t : Site L) : IsSym fun x => x + t := IsSym.shift (f := id) ⟨1, one_mem _, rfl⟩ t

lemma isSym_point (σ : Fin dimension → Fin dimension) (hσ : σ.Injective) (e : Fin dimension → ℕ) :
    IsSym fun (x : Site L) k => if e k = 0 then x (σ k) else -x (σ k) := by
  have hb := Finite.injective_iff_bijective.1 hσ
  --> hb : Function.Bijective σ
  set R : Site L → Site L := fun x k => if e k = 0 then x (σ k) else -x (σ k) with hR
  --> ⊢ IsSym R
  have bij : R.Bijective := Finite.injective_iff_bijective.1 fun x y h => funext fun j => by
    --> x y : Site L;  h : R x = R y;  j : Fin dimension  ⊢ x j = y j
    obtain ⟨k, rfl⟩ := hb.2 j
    --> k : Fin dimension  ⊢ x (σ k) = y (σ k)
    have := congrFun h k
    --> this : R x k = R y k
    simp only [hR] at this
    --> this : (if e k = 0 then x (σ k) else -x (σ k)) = if e k = 0 then y (σ k) else -y (σ k)
    split_ifs at this
    --> h✝ : e k = 0;  this : x (σ k) = y (σ k)
    exacts [this, neg_injective this]
  have step (x k) : R (x + unit (σ k)) = R x + if e k = 0 then unit k else -unit k := by
    funext j
    --> j : Fin dimension  ⊢ R (x + unit (σ k)) j = (R x + if e k = 0 then unit k else -unit k) j
    by_cases c : j = k
    --> c : j = k
    · subst c; /-> ⊢ R (x + unit (σ j)) j = (R x + if e j = 0 then unit j else -unit j) j -/ by_cases d : e j = 0 <;> simp only [hR, d, if_true, if_false, Pi.add_apply, Pi.neg_apply, unit, Pi.single_eq_same, neg_add]
    --> c : ¬j = k
    · by_cases d : e k = 0 <;> simp only [hR, d, if_true, if_false, Pi.add_apply, Pi.neg_apply, unit, Pi.single_eq_of_ne c, Pi.single_eq_of_ne (hσ.ne c), neg_zero, add_zero]
  refine ⟨Equiv.ofBijective R bij, fun f hf => ?_, rfl⟩
  --> f : Site L → Site L → ℝ;  hf : ∀ (x y : Site L), f x y = f y x
  --> ⊢ ∑ k, ∑ x, f ((Equiv.ofBijective R bij) x) ((Equiv.ofBijective R bij) (x + unit k)) = ∑ k, ∑ x, f x (x + unit k)
  rw [← hb.sum_comp]
  --> ⊢ ∑ i, ∑ x, f ((Equiv.ofBijective R bij) x) ((Equiv.ofBijective R bij) (x + unit (σ i))) = ∑ k, ∑ x, f x (x + unit k)
  refine sum_congr rfl fun k _ => ?_
  --> k : Fin dimension;  x✝ : k ∈ univ
  --> ⊢ ∑ x, f ((Equiv.ofBijective R bij) x) ((Equiv.ofBijective R bij) (x + unit (σ k))) = ∑ x, f x (x + unit k)
  simp only [Equiv.ofBijective_apply, step]
  --> ⊢ ∑ x, f (R x) (R x + if e k = 0 then unit k else -unit k) = ∑ x, f x (x + unit k)
  split_ifs
  --> h✝ : e k = 0  ⊢ ∑ x, f (R x) (R x + unit k) = ∑ x, f x (x + unit k)
  · exact bij.sum_comp fun x => f x (x + unit k)
  --> h✝ : ¬e k = 0  ⊢ ∑ x, f (R x) (R x + -unit k) = ∑ x, f x (x + unit k)
  · rw [bij.sum_comp fun x => f x (x + -unit k)]
    --> ⊢ ∑ i, f i (i + -unit k) = ∑ x, f x (x + unit k)
    exact Fintype.sum_equiv (Equiv.addRight (-unit k)) _ _ fun x => by
      --> x : Site L
      --> ⊢ f x (x + -unit k) = f ((Equiv.addRight (-unit k)) x) ((Equiv.addRight (-unit k)) x + unit k)
      simp only [Equiv.coe_addRight, neg_add_cancel_right]; /-> ⊢ f x (x + -unit k) = f (x + -unit k) x -/ exact hf _ _

variable (ψ : (Site L → Fin (twoS + 1)) → ℂ)

/-- The mean of `Fᵀ G`, summed over the symmetries. -/
def B (F G : Site L → ℕ) : ℝ := ∑ π : Aut L, ev ψ fun x => (N (F (π.1.symm x)))ᵀ * N (G (π.1.symm x))

def Z (L : ℕ) [NeZero L] : ℝ := Fintype.card (Aut L)
lemma Z_pos : 0 < Z L := Nat.cast_pos.2 Fintype.card_pos

abbrev Space (L : ℕ) [NeZero L] := PiLp 2 fun _ : Aut L => PiLp 2 fun _ : Site L → Fin (twoS + 1) => ℂ

def vec (F : Site L → ℕ) : Space L := WithLp.toLp 2 fun π => applied ψ fun x => N (F (π.1.symm x))

lemma inner_vec (F G : Site L → ℕ) : inner ℝ (vec ψ F) (vec ψ G) = B ψ F G := by
  rw [PiLp.inner_apply]; /-> ⊢ ∑ i, inner ℝ ((vec ψ F).ofLp i) ((vec ψ G).ofLp i) = B ψ F G -/ exact sum_congr rfl fun π _ => inner_applied ψ _ _

lemma mon_symm (π : Equiv.Perm (Site L)) (K s u x) : mon K s u (π.symm x) = mon K (fun k => π (s k)) u x := by
  simp only [mon, Equiv.eq_symm_apply]

lemma B_sym {f : Site L → Site L} (hf : IsSym f) (K s u K' s' u') :
    B ψ (mon K (fun k => f (s k)) u) (mon K' (fun k => f (s' k)) u') = B ψ (mon K s u) (mon K' s' u') := by
  obtain ⟨ρ, hρ, rfl⟩ := hf
  --> ρ : Equiv.Perm (Site L);  hρ : ρ ∈ Aut L
  --> ⊢ B ψ (mon K (fun k => ρ (s k)) u) (mon K' (fun k => ρ (s' k)) u') = B ψ (mon K s u) (mon K' s' u')
  simp only [B, mon_symm]
  --> ⊢ (∑ x, ev ψ fun x_1 => (N (mon K (fun k => ↑x (ρ (s k))) u x_1))ᵀ * N (mon K' (fun k => ↑x (ρ (s' k))) u' x_1)) = ∑ x, ev ψ fun x_1 => (N (mon K (fun k => ↑x (s k)) u x_1))ᵀ * N (mon K' (fun k => ↑x (s' k)) u' x_1)
  exact Fintype.sum_equiv (Equiv.mulRight (⟨ρ, hρ⟩ : Aut L)) _ _ fun _ => rfl

def val (F : Site L → ℕ) : ℝ := B ψ (fun _ => 0) F

lemma val_sym {f : Site L → Site L} (hf : IsSym f) (K s u) : val ψ (mon K (fun k => f (s k)) u) = val ψ (mon K s u) :=
  B_sym ψ hf 0 s u K s u

def one (x : Site L) (u : ℕ) : Site L → ℕ := mon 1 (fun _ => x) fun _ => u

lemma B_one {f : Site L → Site L} (hf : IsSym f) (x y u v) : B ψ (one (f x) u) (one (f y) v) = B ψ (one x u) (one y v) :=
  B_sym ψ hf 1 (fun _ => x) _ 1 (fun _ => y) _

lemma mean_sum {ι : Type} (s : Finset ι) (A : ι → Operator (Site L)) : mean (∑ i ∈ s, A i) ψ = ∑ i ∈ s, mean (A i) ψ := by
  simp only [mean, Matrix.sum_mulVec, dotProduct_sum, Complex.re_sum]
lemma mean_sub (A C : Operator (Site L)) : mean (A - C) ψ = mean A ψ - mean C ψ := by
  simp only [mean, Matrix.sub_mulVec, dotProduct_sub, Complex.sub_re]
lemma mean_smul (c : ℝ) (A : Operator (Site L)) : mean (c • A) ψ = c * mean A ψ := by
  simp only [mean, Matrix.smul_mulVec, dotProduct_smul, Complex.smul_re, smul_eq_mul]

def two (u v : ℕ) (x y : Site L) : ℝ := ev ψ fun z => (N (one x u z))ᵀ * N (one y v z)

lemma B_two (u v x y) : B ψ (one x u) (one y v) = ∑ π : Aut L, two ψ u v (π.1 x) (π.1 y) := by
  simp only [B, two, one, mon_symm]

variable (h : Facts)
include h

lemma val_eq (F : Site L → ℕ) : val ψ F = ∑ π : Aut L, ev ψ fun x => N (F (π.1.symm x)) := by
  simp only [val, B, N_zero h, Matrix.transpose_one, Matrix.one_mul]

lemma B_mul {K : ℕ} {s : ℕ → Site L} (hs : Inj K s) {u v : ℕ → ℕ} (hu : ∀ k, k < K → u k < nLow) (hv : ∀ k, k < K → v k < nLow)
    (D : ℕ → ℕ → ℕ) (hD : ∀ e k, D e k = e / (∏ j ∈ range k, mulLen (u j) (v j)) % mulLen (u k) (v k)) :
    B ψ (mon K s u) (mon K s v) = ∑ e ∈ range (∏ k ∈ range K, mulLen (u k) (v k)),
      (∏ k ∈ range K, mulCoef (u k) (v k) (D e k)) * val ψ (mon K s fun k => mulLet (u k) (v k) (D e k)) := by
  simp only [val_eq ψ h, B, mon_symm, ev, mul_sum]
  --> ⊢ ∑ π, ∑ x, ∑ x_1, (star (ψ x) * ψ x_1).re * ∏ x_2, ((N (mon K (fun k => ↑π (s k)) u x_2))ᵀ * N (mon K (fun k => ↑π (s k)) v x_2)) (x x_2) (x_1 x_2) = ∑ x ∈ …, ∑ x_1, ∑ x_2, ∑ i, (∏ k ∈ range K, mulCoef (u k) (v k) (D x k)) * ((star (ψ x_2) * ψ i).re * ∏ x_3, N (mon K (fun k => ↑x_1 (s k)) (fun k => mulLet (u k) (v k) (D x k)) x_3) (x_2 x_3) (i x_3))
  rw [sum_comm (s := range _)]; refine sum_congr rfl fun π _ => ?_
  --> π : ↥(Aut L);  x✝ : π ∈ univ
  --> ⊢ … = ∑ x ∈ …, ∑ x_1, ∑ i, … * ((star (ψ x_1) * ψ i).re * ∏ x_2, N (mon K (fun k => ↑π (s k)) … x_2) (x_1 x_2) (i x_2))
  rw [sum_comm (s := range _)]; refine sum_congr rfl fun a _ => ?_
  --> a : Site L → Fin (twoS + 1);  x✝ : a ∈ univ
  --> ⊢ ∑ x, (star (ψ a) * ψ x).re * ∏ x_1, ((N (mon K (fun k => ↑π (s k)) u x_1))ᵀ * N (mon K (fun k => ↑π (s k)) v x_1)) (a x_1) (x x_1) = ∑ x ∈ …, ∑ i, … * ((star (ψ a) * ψ i).re * ∏ x_1, N (mon K (fun k => ↑π (s k)) … x_1) (a x_1) (i x_1))
  rw [sum_comm (s := range _)]; refine sum_congr rfl fun b _ => ?_
  --> b : Site L → Fin (twoS + 1);  x✝ : b ∈ univ
  --> ⊢ (star (ψ a) * ψ b).re * ∏ x, ((N (mon K (fun k => ↑π (s k)) u x))ᵀ * N (mon K (fun k => ↑π (s k)) v x)) (a x) (b x) = ∑ x ∈ …, … * ((star (ψ a) * ψ b).re * ∏ x_1, N … (a x_1) (b x_1))
  have hs' : Inj K fun k => π.1 (s k) := fun i hi j hj e => hs i hi j hj (π.1.injective e)
  have e1 := fun w => prod_mon hs' w w fun y p _ => N p (a y) (b y)
  --> e1 : ∀ (w : ℕ → ℕ), ∏ y, N (mon K (fun k => ↑π (s k)) w y) (a y) (b y) = (∏ k ∈ range K, N (w k) (a (↑π (s k))) (b (↑π (s k)))) * ∏ y ∈ (image (fun k => ↑π (s k)) (range K))ᶜ, N 0 (a y) (b y)
  rw [prod_mon hs' u v fun y p q => ((N p)ᵀ * N q) (a y) (b y),
    prod_congr rfl fun k hk => N_mul h (hu k (mem_range.1 hk)) (hv k (mem_range.1 hk)) _ _, prod_digits, sum_mul, mul_sum]
  --> ⊢ ∑ i ∈ …, (star (ψ a) * ψ b).re * ((∏ k ∈ range K, mulCoef (u k) (v k) ((i / ∏ j ∈ range k, mulLen (u j) (v j)) % mulLen (u k) (v k)) * N (mulLet (u k) (v k) ((i / ∏ j ∈ range k, mulLen (u j) (v j)) % mulLen (u k) (v k))) (a (↑π (s k))) (b (↑π (s k)))) * ∏ y ∈ (image (fun k => ↑π (s k)) (range K))ᶜ, ((N 0)ᵀ * N 0) (a y) (b y)) = ∑ x ∈ range (∏ k ∈ range K, mulLen (u k) (v k)), …
  refine sum_eq fun e _ => ?_
  --> e : ℕ;  x✝ : e < ∏ k ∈ range K, mulLen (u k) (v k)
  --> ⊢ (star (ψ a) * ψ b).re * ((∏ k ∈ range K, mulCoef (u k) (v k) ((e / ∏ j ∈ range k, mulLen (u j) (v j)) % mulLen (u k) (v k)) * N (mulLet (u k) (v k) ((e / ∏ j ∈ range k, mulLen (u j) (v j)) % mulLen (u k) (v k))) (a (↑π (s k))) (b (↑π (s k)))) * …) = (∏ k ∈ range K, mulCoef (u k) (v k) (D e k)) * ((star (ψ a) * ψ b).re * ∏ x, N (mon K (fun k => ↑π (s k)) (fun k => mulLet (u k) (v k) (D e k)) x) (a x) (b x))
  rw [e1]
  --> ⊢ … = … * ((star (ψ a) * ψ b).re * ((∏ k ∈ range K, N (mulLet (u k) (v k) (D e k)) (a (↑π (s k))) (b (↑π (s k)))) * ∏ y ∈ (image (fun k => ↑π (s k)) (range K))ᶜ, N 0 (a y) (b y)))
  simp only [hD, prod_mul_distrib, N_zero h, Matrix.transpose_one, Matrix.one_mul]
  ring

lemma let_pos : 0 < nLet := by have := h.sizes_ok; /-> this : 4 ≤ nLow ∧ nLow ≤ nLet ∧ odd 0 = 0 ∧ 0 < nCmp ∧ 4 ≤ nOps ∧ 0 < nSym ∧ 0 < nBox ∧ nBox ≤ nNear ∧ nDis ≤ nNear ∧ nFil ≤ nNear ∧ 0 < nFil ∧ nNear ≤ nPts ∧ nLong ≤ nWide ∧ 0 < dim -/ omega

lemma val_bound (hψ : IsState ψ) {K : ℕ} {s : ℕ → Site L} (hs : Inj K s) {u : ℕ → ℕ} (hu : ∀ k, k < K → u k < nLet) :
    |val ψ (mon K s u)| ≤ (∏ k ∈ range K, normOf (u k)) * Z L := by
  rw [val_eq ψ h, mul_comm, Z, ← nsmul_eq_mul]
  --> ⊢ |∑ π, ev ψ fun x => N (mon K s u ((Equiv.symm ↑π) x))| ≤ Fintype.card ↥(Aut L) • ∏ k ∈ range K, normOf (u k)
  refine (abs_sum_le_sum_abs _ _).trans (sum_le_card_nsmul _ _ _ fun π _ => ?_)
  --> π : ↥(Aut L);  x✝ : π ∈ univ
  --> ⊢ |ev ψ fun x => N (mon K s u ((Equiv.symm ↑π) x))| ≤ ∏ k ∈ range K, normOf (u k)
  have hs' : Inj K fun k => π.1 (s k) := fun i hi j hj e => hs i hi j hj (π.1.injective e)
  simp only [mon_symm]
  --> ⊢ |ev ψ fun x => N (mon K (fun k => ↑π (s k)) u x)| ≤ ∏ k ∈ range K, normOf (u k)
  have lt := mon_lt hs' hu (let_pos h)
  --> lt : ∀ (y : Site L), mon K (fun k => ↑π (s k)) u y < nLet
  have row (p) (hp : p < nLet) (i) : ∑ j, |N p i j| ≤ normOf p := by
    have := h.norm_ok p hp i i.2
    --> this : ∑ j ∈ range (twice + 1), |letter p (↑i) j * √↑(twice.choose j) / √↑(twice.choose ↑i)| ≤ normOf p
    rwa [Finset.sum_range] at this
  have row0 (i) : ∑ j, |N 0 i j| = 1 := by
    rw [N_zero h, Fintype.sum_eq_single i fun j ne => by rw [Matrix.one_apply_ne' ne, abs_zero], Matrix.one_apply_eq, abs_one]
  have row' (p) (hp : p < nLet) (i) : ∑ j, |N p i j| ≤ if p = 0 then 1 else normOf p := by
    split_ifs with e
    --> e : p = 0  ⊢ ∑ j, |N p i j| ≤ 1
    exacts [by rw [e, row0], row p hp i]
  refine (ev_bound ψ hψ _ _ (fun x i j => ?_) fun x i => row' _ (lt x) i).trans ?_
  --> x : Site L;  i j : Fin (twoS + 1)
  --> ⊢ |N (mon K (fun k => ↑π (s k)) u x) i j| = |N (mon K (fun k => ↑π (s k)) u x) j i|
  · rw [← Matrix.transpose_apply (N _) j i, N_transpose h (lt x), Matrix.smul_apply, smul_eq_mul, abs_mul, abs_neg_one_pow, one_mul]
  --> ⊢ (∏ x, if mon K (fun k => ↑π (s k)) u x = 0 then 1 else normOf (mon K (fun k => ↑π (s k)) u x)) ≤ ∏ k ∈ range K, normOf (u k)
  rw [prod_mon hs' u u fun _ p _ => if p = 0 then 1 else normOf p]
  --> ⊢ ((∏ k ∈ range K, if u k = 0 then 1 else normOf (u k)) * ∏ y ∈ (image (fun k => ↑π (s k)) (range K))ᶜ, if 0 = 0 then 1 else normOf 0) ≤ ∏ k ∈ range K, normOf (u k)
  simp only [if_true, prod_const_one, mul_one]
  --> ⊢ (∏ k ∈ range K, if u k = 0 then 1 else normOf (u k)) ≤ ∏ k ∈ range K, normOf (u k)
  refine prod_le_prod (fun k hk => le_trans (by positivity) (row' _ (hu k (mem_range.1 hk)) 0)) fun k hk => ?_
  --> k : ℕ;  hk : k ∈ range K  ⊢ (if u k = 0 then 1 else normOf (u k)) ≤ normOf (u k)
  split_ifs with e
  --> e : u k = 0  ⊢ 1 ≤ normOf (u k)
  exacts [by rw [e, ← row0 0]; exact row 0 (let_pos h) 0, le_rfl]

/-- Words on different sites commute, so if one is symmetric and the other antisymmetric, their product has no real mean. -/
lemma B_vanish {K K' : ℕ} {s s' : ℕ → Site L} (hs : Inj K s) (hs' : Inj K' s') {u v : ℕ → ℕ}
    (hu : ∀ k, k < K → u k < nLet) (hv : ∀ k, k < K' → v k < nLet) (hd : ∀ i, i < K → ∀ j, j < K' → s i ≠ s' j)
    (ho : (∑ k ∈ range K, odd (u k) + ∑ k ∈ range K', odd (v k)) % 2 = 1) : B ψ (mon K s u) (mon K' s' v) = 0 := by
  refine sum_eq_zero fun π _ => ?_
  --> π : ↥(Aut L);  x✝ : π ∈ univ
  --> ⊢ (ev ψ fun x => (N (mon K s u ((Equiv.symm ↑π) x)))ᵀ * N (mon K' s' v ((Equiv.symm ↑π) x))) = 0
  have sg {K s} (hs : Inj K s) (u : ℕ → ℕ) : ∏ x, (-1 : ℝ) ^ odd (mon K s u (π.1.symm x)) = (-1) ^ ∑ k ∈ range K, odd (u k) := by
    rw [Equiv.prod_comp π.1.symm fun x => (-1 : ℝ) ^ odd (mon K s u x), prod_mon hs u u fun _ p _ => (-1) ^ odd p]
    --> ⊢ (∏ k ∈ range K, (-1) ^ odd (u k)) * ∏ y ∈ (image s (range K))ᶜ, (-1) ^ odd 0 = (-1) ^ ∑ k ∈ range K, odd (u k)
    simp only [h.sizes_ok.2.2.1, pow_zero, prod_const_one, mul_one, prod_pow_eq_pow_sum]
  have key (y) : (N (mon K' s' v y))ᵀ * N (mon K s u y) =
      ((-1 : ℝ) ^ odd (mon K s u y) * (-1) ^ odd (mon K' s' v y)) • ((N (mon K s u y))ᵀ * N (mon K' s' v y)) := by
    rw [N_transpose h (mon_lt hs hu (let_pos h) y), N_transpose h (mon_lt hs' hv (let_pos h) y), Matrix.smul_mul, Matrix.smul_mul, smul_smul,
      mul_right_comm, ← mul_pow, neg_one_mul, neg_neg, one_pow, one_mul]
    --> ⊢ (-1) ^ odd (mon K' s' v y) • (N (mon K' s' v y) * N (mon K s u y)) = (-1) ^ odd (mon K' s' v y) • (N (mon K s u y) * N (mon K' s' v y))
    by_cases hy : y ∈ (range K).image s
    --> hy : y ∈ image s (range K)
    · obtain ⟨i, hi, rfl⟩ := mem_image.1 hy
      --> i : ℕ;  hi : i ∈ range K;  hy : s i ∈ image s (range K)
      --> ⊢ (-1) ^ odd (mon K' s' v (s i)) • (N (mon K' s' v (s i)) * N (mon K s u (s i))) = (-1) ^ odd (mon K' s' v (s i)) • (N (mon K s u (s i)) * N (mon K' s' v (s i)))
      rw [mon_off v, N_zero h, Matrix.one_mul, Matrix.mul_one]
      --> ⊢ s i ∉ image s' (range K')
      intro hy; obtain ⟨j, hj, e⟩ := mem_image.1 hy
      --> hy : s i ∈ image s' (range K');  j : ℕ;  hj : j ∈ range K';  e : s' j = s i  ⊢ False
      exact hd i (mem_range.1 hi) j (mem_range.1 hj) e.symm
    --> hy : y ∉ image s (range K)
    · rw [mon_off u hy, N_zero h, Matrix.one_mul, Matrix.mul_one]
  have e := real_inner_comm (applied ψ fun x => N (mon K s u (π.1.symm x))) (applied ψ fun x => N (mon K' s' v (π.1.symm x)))
  --> e : inner ℝ (applied ψ fun x => N (mon K' s' v ((Equiv.symm ↑π) x))) (applied ψ fun x => N (mon K s u ((Equiv.symm ↑π) x))) = inner ℝ (applied ψ fun x => N (mon K s u ((Equiv.symm ↑π) x))) (applied ψ fun x => N (mon K' s' v ((Equiv.symm ↑π) x)))
  rw [inner_applied, inner_applied] at e
  --> e : (ev ψ fun x => (N (mon K' s' v ((Equiv.symm ↑π) x)))ᵀ * N (mon K s u ((Equiv.symm ↑π) x))) = ev ψ fun x => (N (mon K s u ((Equiv.symm ↑π) x)))ᵀ * N (mon K' s' v ((Equiv.symm ↑π) x))
  simp only [key] at e
  --> e : (ev ψ fun x => ((-1) ^ odd (mon K s u ((Equiv.symm ↑π) x)) * (-1) ^ odd (mon K' s' v ((Equiv.symm ↑π) x))) • (… * N (mon K' s' v ((Equiv.symm ↑π) x)))) = ev ψ fun x => (N (mon K s u ((Equiv.symm ↑π) x)))ᵀ * N (mon K' s' v ((Equiv.symm ↑π) x))
  rw [ev_smul, prod_mul_distrib, sg hs, sg hs', ← pow_add, neg_one_pow_eq_pow_mod_two, ho] at e
  --> e : ((-1) ^ 1 * …) = ev ψ fun x => (N (mon K s u ((Equiv.symm ↑π) x)))ᵀ * N (mon K' s' v ((Equiv.symm ↑π) x))
  linarith

lemma N_one (x : Site L) (u) : (fun y => N (one x u y)) = fun y => if x = y then N u else 1 := by
  funext y; /-> y : Site L  ⊢ N (one x u y) = if x = y then N u else 1 -/ simp only [one, mon, sum_range_one, apply_ite N, N_zero h]

lemma mean_exchange (a : Fin 3) (x y : Site L) : mean (spin a x * spin a y) ψ = 1 / 4 * two ψ (a + 1) (a + 1) x y := by
  obtain ⟨c, hc, e⟩ := spinMatrix_eq h a
  --> c : ℂ;  hc : star c * c = 1 / 4
  --> e : ∀ (i j : Fin (twoS + 1)), spinMatrix a i j = c * ↑(N (↑a + 1) i j) ∧ spinMatrix a i j = star c * ↑(N (↑a + 1) j i)
  have e1 : spin a y = c • tensor fun z => N (one y (a + 1) z) := by
    ext s t
    --> s t : Site L → Fin (twoS + 1)  ⊢ spin a y s t = (c • tensor fun z => N (one y (↑a + 1) z)) s t
    rw [Matrix.smul_apply, N_one h, tensor_single, spin, Matrix.of_apply, (e _ _).1, smul_eq_mul, mul_ite, mul_zero]
  have e2 : spin a x = star c • (tensor fun z => N (one x (a + 1) z))ᴴ := by
    ext s t
    --> s t : Site L → Fin (twoS + 1)
    --> ⊢ spin a x s t = (star c • (tensor fun z => N (one x (↑a + 1) z))ᴴ) s t
    rw [Matrix.smul_apply, Matrix.conjTranspose_apply, N_one h, tensor_single, spin, Matrix.of_apply, (e _ _).2, smul_eq_mul]
    --> ⊢ (if ∀ (y : Site L), y ≠ x → s y = t y then star c * ↑(N (↑a + 1) (t x) (s x)) else 0) = star c * star (if ∀ (y : Site L), y ≠ x → t y = s y then ↑(N (↑a + 1) (t x) (s x)) else 0)
    by_cases k : ∀ y, y ≠ x → s y = t y
    --> k : ∀ (y : Site L), y ≠ x → s y = t y
    · rw [if_pos k, if_pos fun y hy => (k y hy).symm]; /-> ⊢ star c * ↑(N (↑a + 1) (t x) (s x)) = star c * star ↑(N (↑a + 1) (t x) (s x)) -/ simp only [Complex.star_def, Complex.conj_ofReal]
    --> k : ¬∀ (y : Site L), y ≠ x → s y = t y
    · rw [if_neg k, if_neg fun k' => k fun y hy => (k' y hy).symm, star_zero, mul_zero]
  rw [e1, e2, Matrix.smul_mul, Matrix.mul_smul, smul_smul, hc, tensor_mul, two, ← mean_tensor, ← mean_smul]
  --> ⊢ mean ((1 / 4) • tensor fun x_1 => (N (one x (↑a + 1) x_1))ᵀ * N (one y (↑a + 1) x_1)) ψ = mean ((1 / 4) • tensor fun z => (N (one x (↑a + 1) z))ᵀ * N (one y (↑a + 1) z)) ψ
  congr 1; ext s t; simp only [Matrix.smul_apply, Complex.real_smul, smul_eq_mul]; /-> s t : Site L → Fin (twoS + 1)  ⊢ 1 / 4 * tensor (fun x_1 => …) s t = ↑(1 / 4) * tensor (fun x_1 => (N (one x (↑a + 1) x_1))ᵀ * N (one y (↑a + 1) x_1)) s t -/ norm_num

lemma two_zero (u) (x y : Site L) : two ψ 0 u x y = mean (tensor fun z => if y = z then N u else 1) ψ := by
  rw [← N_one h, mean_tensor, two]
  --> ⊢ (ev ψ fun z => (N (one x 0 z))ᵀ * N (one y u z)) = ev ψ fun y_1 => N (one y u y_1)
  simp only [show ∀ z, one x 0 z = 0 from fun z => by simp only [one, mon, ite_self, sum_const_zero], N_zero h, Matrix.transpose_one, Matrix.one_mul]

lemma mean_field (x : Site L) : mean (spin 2 x) ψ = 1 / 2 * two ψ 0 3 x x := by
  rw [two_zero ψ h, ← mean_smul]
  --> ⊢ mean (spin 2 x) ψ = mean ((1 / 2) • tensor fun z => if x = z then N 3 else 1) ψ
  congr 1; ext s t
  --> s t : Site L → Fin (twoS + 1)
  --> ⊢ spin 2 x s t = ((1 / 2) • tensor fun z => if x = z then N 3 else 1) s t
  rw [Matrix.smul_apply, tensor_single, spin, Matrix.of_apply, smul_ite, smul_zero]
  --> ⊢ (if ∀ (y : Site L), y ≠ x → s y = t y then spinMatrix 2 (s x) (t x) else 0) = if ∀ (y : Site L), y ≠ x → s y = t y then (1 / 2) • ↑(N 3 (s x) (t x)) else 0
  refine if_congr Iff.rfl ?_ rfl
  --> ⊢ spinMatrix 2 (s x) (t x) = (1 / 2) • ↑(N 3 (s x) (t x))
  generalize s x = i; generalize t x = j
  --> i j : Fin (twoS + 1)  ⊢ spinMatrix 2 i j = (1 / 2) • ↑(N 3 i j)
  show (if i = j then (i.val - twoS / 2 : ℂ) else 0) = _
  --> ⊢ (if i = j then ↑↑i - ↑twoS / 2 else 0) = (1 / 2) • ↑(N 3 i j)
  simp only [N, Matrix.of_apply, (h.letter_ok i i.2 j j.2).2.2.2, twice_eq, Fin.val_inj]
  --> ⊢ (if i = j then ↑↑i - ↑twoS / 2 else 0) = (1 / 2) • ↑((if i = j then 2 * ↑↑i - ↑twoS else 0) * root j / root i)
  split_ifs with e
  --> e : i = j  ⊢ ↑↑i - ↑twoS / 2 = (1 / 2) • ↑((2 * ↑↑i - ↑twoS) * root j / root i)
  · rw [e, mul_div_cancel_right₀ _ (root_pos j).ne', Complex.real_smul]; push_cast; /-> ⊢ ↑↑j - 5 / 2 = 1 / 2 * (2 * ↑↑j - 5) -/ ring
  --> e : ¬i = j  ⊢ 0 = (1 / 2) • ↑(0 * root j / root i)
  · simp

lemma B_id (hψ : IsState ψ) : B ψ (one 0 0) (one 0 0) = Z L := by
  have e : (tensor fun _ : Site L => (1 : Mat)) = 1 := by
    ext s t
    --> s t : Site L → Fin (twoS + 1)  ⊢ tensor (fun x => 1) s t = 1 s t
    show ((∏ x, (if s x = t x then 1 else 0) : ℝ) : ℂ) = if s = t then 1 else 0
    by_cases k : s = t
    --> k : s = t
    · simp only [k, if_true, prod_const_one, Complex.ofReal_one]
    --> k : ¬s = t
    · obtain ⟨y, hy⟩ := Function.ne_iff.1 k
      --> y : Site L;  hy : s y ≠ t y
      rw [prod_eq_zero (mem_univ y) (by exact if_neg hy), if_neg k, Complex.ofReal_zero]
  --> e : (tensor fun x => 1) = 1
  have m : mean (1 : Operator (Site L)) ψ = 1 := by
    rw [mean, Matrix.one_mulVec, ← hψ, dotProduct, Complex.re_sum]
    --> ⊢ ∑ i, (star ψ i * ψ i).re = ∑ s, ‖ψ s‖ ^ 2
    exact sum_congr rfl fun s _ => by rw [Pi.star_apply, Complex.star_def, Complex.conj_mul']; /-> s : Site L → Fin (twoS + 1);  x✝ : s ∈ univ  ⊢ (↑‖ψ s‖ ^ 2).re = ‖ψ s‖ ^ 2 -/ norm_cast
  simp only [B_two, two_zero ψ h, N_zero h, ite_self, e, m, sum_const, card_univ, nsmul_eq_mul, mul_one, Z]

lemma mean_hamiltonian (k₀ : Fin dimension) : Z L * mean (hamiltonian L) ψ = (L : ℝ) ^ dimension *
    (dimension / 4 * (∑ a : Fin 3, B ψ (one 0 (a + 1)) (one (unit k₀) (a + 1))) - field / 2 * B ψ (one 0 0) (one 0 3)) := by
  have card : (Fintype.card (Site L) : ℝ) = (L : ℝ) ^ dimension := by
    rw [Fintype.card_fun, ZMod.card, Fintype.card_fin, Nat.cast_pow]
  have bond (u) : Z L * ∑ x, ∑ k, two ψ u u x (x + unit k) = dimension * ((L : ℝ) ^ dimension * B ψ (one 0 u) (one (unit k₀) u)) := by
    have e (k x) : B ψ (one x u) (one (x + unit k) u) = B ψ (one 0 u) (one (unit k₀) u) := by
      rw [← B_one ψ ((isSym_point (Equiv.swap k k₀) (Equiv.injective _) fun _ => 0).shift x) 0 (unit k₀)]
      --> ⊢ B ψ (one x u) (one (x + unit k) u) = B ψ (one ((fun k_1 => if 0 = 0 then 0 ((Equiv.swap k k₀) k_1) else -0 ((Equiv.swap k k₀) k_1)) + x) u) (one ((fun k_1 => if 0 = 0 then unit k₀ ((Equiv.swap k k₀) k_1) else -unit k₀ ((Equiv.swap k k₀) k_1)) + x) u)
      congr 2 <;> funext j <;> simp only [if_true, Pi.add_apply, Pi.zero_apply, zero_add, unit, Pi.single_apply,
        Equiv.swap_apply_eq_iff, Equiv.swap_apply_right, add_comm (x j)]
    have : ∑ k, ∑ x, B ψ (one x u) (one (x + unit k) u) = ∑ π : Aut L, ∑ k, ∑ x, two ψ u u x (x + unit k) := by
      simp only [B_two]
      --> ⊢ ∑ x, ∑ x_1, ∑ π, two ψ u u (↑π x_1) (↑π (x_1 + unit x)) = ∑ π, ∑ k, ∑ x, two ψ u u x (x + unit k)
      rw [sum_congr rfl fun k _ => sum_comm, sum_comm]
      --> ⊢ ∑ y, ∑ x, ∑ x_1, two ψ u u (↑y x_1) (↑y (x_1 + unit x)) = ∑ π, ∑ k, ∑ x, two ψ u u x (x + unit k)
      exact sum_congr rfl fun π _ => π.2 _ fun x y => by simp only [two, ← inner_applied]; /-> π : ↥(Aut L);  x✝ : π ∈ univ;  x y : Site L  ⊢ inner ℝ (applied ψ fun x_1 => N (one x u x_1)) (applied ψ fun x => N (one y u x)) = inner ℝ (applied ψ fun x => N (one y u x)) (applied ψ fun x_1 => N (one x u x_1)) -/ exact real_inner_comm _ _
    simp only [e, sum_const, card_univ, nsmul_eq_mul, card, Fintype.card_fin] at this
    --> this : ↑dimension * (↑L ^ dimension * B ψ (one 0 u) (one (unit k₀) u)) = ↑(Fintype.card ↥(Aut L)) * ∑ k, ∑ x, two ψ u u x (x + unit k)
    rw [this, sum_comm, Z]
  have single : Z L * ∑ x, two ψ 0 3 x x = (L : ℝ) ^ dimension * B ψ (one 0 0) (one 0 3) := by
    have e (x) : B ψ (one x 0) (one x 3) = B ψ (one 0 0) (one 0 3) := by
      rw [← B_one ψ (isSym_shift x) 0 0, zero_add]
    have : ∑ x, B ψ (one x 0) (one x 3) = ∑ π : Aut L, ∑ x, two ψ 0 3 x x := by
      simp only [B_two]
      --> ⊢ ∑ x, ∑ π, two ψ 0 3 (↑π x) (↑π x) = ∑ π, ∑ x, two ψ 0 3 x x
      rw [sum_comm]
      --> ⊢ ∑ y, ∑ x, two ψ 0 3 (↑y x) (↑y x) = ∑ π, ∑ x, two ψ 0 3 x x
      exact sum_congr rfl fun π _ => Equiv.sum_comp π.1 fun x => two ψ 0 3 x x
    simp only [e, sum_const, card_univ, nsmul_eq_mul, card] at this
    --> this : ↑L ^ dimension * B ψ (one 0 0) (one 0 3) = ↑(Fintype.card ↥(Aut L)) * ∑ x, two ψ 0 3 x x
    rw [this, Z]
  simp only [hamiltonian, exchange, mean_sum, mean_sub, mean_smul, mean_exchange ψ h, mean_field ψ h]
  --> ⊢ Z L * ∑ x, (∑ x_1, ∑ x_2, 1 / 4 * two ψ (↑x_2 + 1) (↑x_2 + 1) x (x + Pi.single x_1 1) - field * (1 / 2 * two ψ 0 3 x x)) = …
  have three (f : Fin 3 → ℝ) := Fin.sum_univ_three f
  --> three : ∀ (f : Fin 3 → ℝ), ∑ i, f i = f 0 + f 1 + f 2
  rw [sum_sub_distrib, sum_congr rfl fun x _ => sum_congr rfl fun k _ => three _, three]
  simp only [sum_add_distrib, ← mul_sum]
  linear_combination 1 / 4 * bond ((0 : Fin 3) + 1) + 1 / 4 * bond ((1 : Fin 3) + 1) + 1 / 4 * bond ((2 : Fin 3) + 1) - field / 2 * single

end Bootstrap
end

/-! ## The listed points and operators -/

noncomputable section
namespace Bootstrap
open Finset Numerics

variable {L : ℕ} [NeZero L] (ψ : (Site L → Fin (twoS + 1)) → ℂ)

def pt (L p : ℕ) : Site L := fun k => (coord p k : ZMod L) - reach
def ax (g : ℕ) (k : Fin dimension) : Fin dimension := if h : axis g k < dimension then ⟨_, h⟩ else k
def rot (g : ℕ) (x : Site L) : Site L := fun k => if flipped g k = 0 then x (ax g k) else -x (ax g k)

lemma rot_add (g) (x y : Site L) : rot g (x + y) = rot g x + rot g y := by
  funext k; simp only [rot, Pi.add_apply]; /-> k : Fin dimension  ⊢ (if flipped g ↑k = 0 then x (ax g k) + y (ax g k) else -(x (ax g k) + y (ax g k))) = (if flipped g ↑k = 0 then x (ax g k) else -x (ax g k)) + if flipped g ↑k = 0 then y (ax g k) else -y (ax g k) -/ split_ifs <;> ring
lemma rot_zero (g) : rot g (0 : Site L) = 0 := by
  funext k; /-> k : Fin dimension  ⊢ rot g 0 k = 0 k -/ simp only [rot, Pi.zero_apply, neg_zero, ite_self]

def wordAt (a m j : ℕ) (x : Site L) := mon (slots a) (fun k => pt L (site a k) + x) (word a m j)

abbrev Full (L : ℕ) [NeZero L] := PiLp 2 fun _ : Fin nCmp => Space L

/-- Operator `a`, moved to `x`, applied to the state. -/
def op (a : ℕ) (x : Site L) : Full L :=
  WithLp.toLp 2 fun m => ∑ j ∈ range (terms a m), coef a m j • vec ψ (wordAt a m j x)

lemma inner_op (a b : ℕ) (x y : Site L) : inner ℝ (op ψ a x) (op ψ b y) = ∑ m ∈ range nCmp, ∑ i ∈ range (terms a m),
    ∑ j ∈ range (terms b m), coef a m i * coef b m j * B ψ (wordAt a m i x) (wordAt b m j y) := by
  rw [PiLp.inner_apply, Finset.sum_range]
  --> ⊢ ∑ i, inner ℝ ((op ψ a x).ofLp i) ((op ψ b y).ofLp i) = ∑ i, ∑ i_1 ∈ range (terms a ↑i), ∑ j ∈ range (terms b ↑i), coef a (↑i) i_1 * coef b (↑i) j * B ψ (wordAt a (↑i) i_1 x) (wordAt b (↑i) j y)
  refine sum_congr rfl fun m _ => ?_
  --> m : Fin nCmp;  x✝ : m ∈ univ
  --> ⊢ inner ℝ ((op ψ a x).ofLp m) ((op ψ b y).ofLp m) = ∑ i ∈ range (terms a ↑m), ∑ j ∈ range (terms b ↑m), coef a (↑m) i * coef b (↑m) j * B ψ (wordAt a (↑m) i x) (wordAt b (↑m) j y)
  simp only [op]
  --> ⊢ inner ℝ (∑ j ∈ range (terms a ↑m), coef a (↑m) j • vec ψ (wordAt a (↑m) j x)) (∑ j ∈ range (terms b ↑m), coef b (↑m) j • vec ψ (wordAt b (↑m) j y)) = …
  rw [sum_inner]; refine sum_eq fun i _ => ?_
  --> i : ℕ;  x✝ : i < terms a ↑m  ⊢ inner ℝ (coef a (↑m) i • vec ψ (wordAt a (↑m) i x)) … = …
  rw [inner_sum]; refine sum_eq fun j _ => ?_
  --> j : ℕ;  x✝ : j < terms b ↑m  ⊢ inner ℝ … (coef b (↑m) j • vec ψ (wordAt b (↑m) j y)) = …
  rw [real_inner_smul_left, real_inner_smul_right, inner_vec, mul_assoc]

lemma op_shift (a b : ℕ) (x y : Site L) : inner ℝ (op ψ a x) (op ψ b y) = inner ℝ (op ψ a 0) (op ψ b (y - x)) := by
  simp only [inner_op, wordAt]
  refine sum_eq fun m _ => sum_eq fun i _ => sum_eq fun j _ => ?_
  --> m : ℕ;  x✝² : m < nCmp;  i : ℕ;  x✝¹ : i < terms a m;  j : ℕ;  x✝ : j < terms b m
  --> ⊢ coef a m i * coef b m j * B ψ (mon (slots a) (fun k => pt L (site a k) + x) (word a m i)) (mon (slots b) (fun k => pt L (site b k) + y) (word b m j)) = coef a m i * coef b m j * B ψ (mon (slots a) (fun k => pt L (site a k) + 0) (word a m i)) (mon (slots b) (fun k => pt L (site b k) + (y - x)) (word b m j))
  rw [← B_sym ψ (isSym_shift (-x))]
  --> ⊢ coef a m i * coef b m j * B ψ (mon (slots a) (fun k => pt L (site a k) + x + -x) (word a m i)) (mon (slots b) (fun k => pt L (site b k) + y + -x) (word b m j)) = …
  simp only [add_assoc, add_neg_cancel, sub_eq_add_neg]

def M (a b d : ℕ) : ℝ := inner ℝ (op ψ a 0) (op ψ b (pt L d))

def termVal (c w : ℕ) : ℝ := val ψ (mon (width c) (fun k => pt L (place c k)) (unpack w))

lemma ite_one {p : Prop} {d : Decidable p} (e : @ite ℕ p d 1 0 = 1) : p := by
  by_contra n; rw [if_neg n] at e; cases e

variable (h : Facts)
include h

lemma dim_pos : 0 < dimension := by have := h.sizes_ok; rw [← dim_eq]; /-> this : 4 ≤ nLow ∧ nLow ≤ nLet ∧ odd 0 = 0 ∧ 0 < nCmp ∧ 4 ≤ nOps ∧ 0 < nSym ∧ 0 < nBox ∧ nBox ≤ nNear ∧ nDis ≤ nNear ∧ nFil ≤ nNear ∧ 0 < nFil ∧ nNear ≤ nPts ∧ nLong ≤ nWide ∧ 0 < dim  ⊢ 0 < dim -/ omega
lemma box_le {p} (hp : p < nBox) : p < nNear := by have := h.sizes_ok; omega
lemma dis_le {p} (hp : p < nDis) : p < nNear := by have := h.sizes_ok; omega
lemma fil_le {p} (hp : p < nFil) : p < nNear := by have := h.sizes_ok; omega
lemma near_le {p} (hp : p < nNear) : p < nPts := by have := h.sizes_ok; omega

lemma pt_zero : pt L 0 = 0 := funext fun k => by simp only [pt, (h.origin_ok k k.2).1, sub_self, Pi.zero_apply]

lemma pt_one : pt L 1 = unit ⟨0, dim_pos h⟩ := funext fun k => by
  --> ⊢ pt L 1 k = unit ⟨0, ⋯⟩ k
  simp only [pt, (h.origin_ok k k.2).2, Nat.cast_add, add_sub_cancel_left, unit, Pi.single_apply, Fin.ext_iff,
    Nat.cast_ite, Nat.cast_one, Nat.cast_zero]

lemma pt_plus {p q} (hp : p < nBox) (hq : q < nDis) : pt L (plus p q) = pt L p + pt L q := funext fun k => by
  --> ⊢ pt L (plus p q) k = (pt L p + pt L q) k
  have := congrArg (Nat.cast (R := ZMod L)) ((h.plus_ok p hp q hq).2 k k.2)
  --> this : ↑(coord (plus p q) ↑k + reach) = ↑(coord p ↑k + coord q ↑k)
  simp only [pt, Pi.add_apply]; push_cast at this; /-> this : ↑(coord (plus p q) ↑k) + ↑reach = ↑(coord p ↑k) + ↑(coord q ↑k)  ⊢ ↑(coord (plus p q) ↑k) - ↑reach = ↑(coord p ↑k) - ↑reach + (↑(coord q ↑k) - ↑reach) -/ linear_combination this

lemma pt_minus {p q} (hp : p < nNear) (hq : q < nNear) : pt L (minus p q) = pt L p - pt L q := funext fun k => by
  --> ⊢ pt L (minus p q) k = (pt L p - pt L q) k
  have := congrArg (Nat.cast (R := ZMod L)) ((h.minus_ok p hp q hq).2 k k.2)
  --> this : ↑(coord (minus p q) ↑k + coord q ↑k) = ↑(coord p ↑k + reach)
  simp only [pt, Pi.sub_apply]; push_cast at this; /-> this : ↑(coord (minus p q) ↑k) + ↑(coord q ↑k) = ↑(coord p ↑k) + ↑reach  ⊢ ↑(coord (minus p q) ↑k) - ↑reach = ↑(coord p ↑k) - ↑reach - (↑(coord q ↑k) - ↑reach) -/ linear_combination this

lemma pt_turn {g p} (hg : g < nSym) (hp : p < nNear) : pt L (turn g p) = rot g (pt L p) := funext fun k => by
  --> ⊢ pt L (turn g p) k = rot g (pt L p) k
  have e := (h.turn_ok g hg p hp).2 k k.2
  --> e : if flipped g ↑k = 0 then coord (turn g p) ↑k = coord p (axis g ↑k) else coord (turn g p) ↑k + coord p (axis g ↑k) = 2 * reach
  have lt : axis g k < dimension := (h.axis_ok g hg k k.2).1
  simp only [pt, rot, ax, dif_pos lt]
  --> ⊢ ↑(coord (turn g p) ↑k) - ↑reach = if flipped g ↑k = 0 then ↑(coord p (axis g ↑k)) - ↑reach else -(↑(coord p (axis g ↑k)) - ↑reach)
  split_ifs at e ⊢ <;> have := congrArg (Nat.cast (R := ZMod L)) e <;> push_cast at this <;> linear_combination this

lemma isSym_rot {g} (hg : g < nSym) : IsSym (rot (L := L) g) := by
  refine isSym_point (ax g) (fun i j e => Fin.ext ?_) fun k => flipped g k
  --> i j : Fin dimension;  e : ax g i = ax g j  ⊢ ↑i = ↑j
  have lt (k : Fin dimension) : axis g k < dimension := (h.axis_ok g hg k k.2).1
  simp only [ax, dif_pos (lt _)] at e
  --> e : ⟨axis g ↑i, ⋯⟩ = ⟨axis g ↑j, ⋯⟩
  exact inj_of (fun k hk => (h.axis_ok g hg k hk).2) i i.2 j j.2 (congrArg Fin.val e)

lemma pt_inj (hL : 2 * reach < L) : Inj nPts (pt L) := by
  intro p hp q hq e
  --> p : ℕ;  hp : p < nPts;  q : ℕ;  hq : q < nPts;  e : pt L p = pt L q  ⊢ p = q
  obtain ⟨p1, p2⟩ := h.grid_ok p hp
  --> p1 : grid (code p) = p;  p2 : ∀ k < dim, coord p k ≤ 2 * reach
  obtain ⟨q1, q2⟩ := h.grid_ok q hq
  --> q1 : grid (code q) = q;  q2 : ∀ k < dim, coord q k ≤ 2 * reach
  rw [← p1, ← q1]; congr 1
  --> ⊢ code p = code q
  refine sum_eq fun k hk => ?_
  --> k : ℕ;  hk : k < dim  ⊢ coord p k * (2 * reach + 1) ^ k = coord q k * (2 * reach + 1) ^ k
  have := congrArg ZMod.val (sub_left_injective (congrFun e ⟨k, hk⟩))
  --> this : (↑(coord p ↑⟨k, hk⟩)).val = (↑(coord q ↑⟨k, hk⟩)).val
  rw [ZMod.val_cast_of_lt ((p2 k hk).trans_lt hL), ZMod.val_cast_of_lt ((q2 k hk).trans_lt hL)] at this
  --> this : coord p k = coord q k
  rw [this]

lemma sum_turn {g a m} (hg : g < nSym) (ha : a < nOps) (hm : m < nCmp) (x : Site L) (f : (Site L → ℕ) → ℝ) :
    ∑ j ∈ range (terms a m), coef a m j * f (mon (slots a) (fun k => rot g (pt L (site a k) + x)) (word a m j)) =
      signOf (toSign g a) * ∑ j ∈ range (terms (toOp g a) m), coef (toOp g a) m j * f (wordAt (toOp g a) m j (rot g x + pt L (toShift g a))) := by
  obtain ⟨-, s2, s3, s4⟩ := h.toSlot_ok g hg a ha
  --> s2 : toShift g a < nNear;  s3 : slots (toOp g a) = slots a
  --> s4 : ∀ k < slots a, toSlot g a k < slots a ∧ (∀ j < k, toSlot g a j ≠ toSlot g a k) ∧ site (toOp g a) (toSlot g a k) = minus (turn g (site a k)) (toShift g a)
  obtain ⟨t1, t2⟩ := h.toTerm_ok g hg a ha m hm
  --> t1 : terms (toOp g a) m = terms a m
  --> t2 : ∀ j < terms a m, toTerm g a m j < terms a m ∧ (∀ i < j, toTerm g a m i ≠ toTerm g a m j) ∧ coef a m j = signOf (toSign g a) * coef (toOp g a) m (toTerm g a m j) ∧ ∀ k < slots a, word (toOp g a) m (toTerm g a m j) (toSlot g a k) = word a m j k
  conv_rhs => rw [t1, sum_perm (fun j hj => (t2 j hj).1) (inj_of fun j hj => (t2 j hj).2.1), mul_sum]
  --> ⊢ … = ∑ i ∈ range (terms a m), signOf (toSign g a) * (coef (toOp g a) m (toTerm g a m i) * f (wordAt (toOp g a) m (toTerm g a m i) (rot g x + pt L (toShift g a))))
  refine sum_eq fun j hj => ?_
  --> j : ℕ;  hj : j < terms a m
  --> ⊢ … = signOf (toSign g a) * (coef (toOp g a) m (toTerm g a m j) * f (wordAt (toOp g a) m (toTerm g a m j) (rot g x + pt L (toShift g a))))
  rw [← mul_assoc, ← (t2 j hj).2.2.1]
  --> ⊢ … = coef a m j * …
  congr 2; funext y
  --> y : Site L
  --> ⊢ mon (slots a) … (word a m j) y = wordAt (toOp g a) m (toTerm g a m j) (rot g x + pt L (toShift g a)) y
  conv_rhs => rw [wordAt, mon, s3, sum_perm (fun j hj => (s4 j hj).1) (inj_of fun j hj => (s4 j hj).2.1)]
  --> ⊢ … = ∑ k ∈ range (slots a), if pt L (site (toOp g a) (toSlot g a k)) + (rot g x + pt L (toShift g a)) = y then word (toOp g a) m (toTerm g a m j) (toSlot g a k) else 0
  refine sum_eq fun k hk => ?_
  --> k : ℕ;  hk : k < slots a  ⊢ (if … k = y then word a m j k else 0) = …
  have lt := box_le h (h.site_ok a ha k hk).1
  --> lt : site a k < nNear
  simp only [(t2 j hj).2.2.2 k hk, (s4 k hk).2.2, pt_minus h (h.turn_ok g hg _ lt).1 s2, pt_turn h hg lt, rot_add, sub_add_add_cancel]

lemma op_turn {g a b} (hg : g < nSym) (ha : a < nOps) (hb : b < nOps) (x y : Site L) :
    inner ℝ (op ψ a x) (op ψ b y) = signOf (toSign g a) * signOf (toSign g b) *
      inner ℝ (op ψ (toOp g a) (rot g x + pt L (toShift g a))) (op ψ (toOp g b) (rot g y + pt L (toShift g b))) := by
  rw [inner_op, inner_op, mul_sum]
  --> ⊢ ∑ m ∈ range nCmp, ∑ i ∈ range (terms a m), ∑ j ∈ range (terms b m), coef a m i * coef b m j * B ψ (wordAt a m i x) (wordAt b m j y) = ∑ i ∈ range nCmp, … * ∑ i_1 ∈ range (terms (toOp g a) i), ∑ j ∈ range (terms (toOp g b) i), coef (toOp g a) i i_1 * coef (toOp g b) i j * B ψ (wordAt (toOp g a) i i_1 (rot g x + pt L (toShift g a))) (wordAt (toOp g b) i j (rot g y + pt L (toShift g b)))
  refine sum_eq fun m hm => ?_
  --> m : ℕ;  hm : m < nCmp
  --> ⊢ … = … * ∑ i ∈ range (terms (toOp g a) m), ∑ j ∈ range (terms (toOp g b) m), coef (toOp g a) m i * coef (toOp g b) m j * B ψ (wordAt (toOp g a) m i (rot g x + pt L (toShift g a))) (wordAt (toOp g b) m j (rot g y + pt L (toShift g b)))
  have e (i j) : B ψ (wordAt a m i x) (wordAt b m j y) = _ := (B_sym ψ (isSym_rot h hg) _ _ _ _ _ _).symm
  --> e : ∀ (i j : ℕ), B ψ (wordAt a m i x) (wordAt b m j y) = B ψ (mon (slots a) (fun k => rot g (pt L (site a k) + x)) (word a m i)) (mon (slots b) (fun k => rot g (pt L (site b k) + y)) (word b m j))
  simp only [e, mul_assoc, ← mul_sum]
  simp only [fun F => sum_turn h hg hb hm y (B ψ F)]
  rw [sum_turn h hg ha hm x fun F => signOf (toSign g b) * ∑ j ∈ range (terms (toOp g b) m),
    coef (toOp g b) m j * B ψ F (wordAt (toOp g b) m j (rot g y + pt L (toShift g b)))]
  congr 1; rw [mul_sum]; exact sum_eq fun _ _ => mul_left_comm _ _ _

lemma alike_val {c w g o d v g' q} (hc : c < 5 + nCls) (hd : d < 5 + nCls) (e : alike c w g o d v g' q = 1) :
    termVal ψ c w = termVal ψ d v := by
  have move {c g o} (w) (hc : c < 5 + nCls) (hg : g < nSym) (ho : o < nNear) :
      termVal ψ c w = val ψ (mon nPts (pt L) (mon (width c) (fun k => minus (turn g (place c k)) o) (unpack w))) := by
    have lt (k hk) := ((h.class_ok c hc).2.2.2.1 k hk).1
    --> lt : ∀ k < width c, place c k < nNear
    have lt' (k hk) := (h.turn_ok g hg _ (lt k hk)).1
    --> lt' : ∀ k < width c, turn g (place c k) < nNear
    rw [← mon_push _ _ _ fun k hk => (h.minus_ok _ (lt' k hk) o ho).1, termVal, ← val_sym ψ ((isSym_rot h hg).sub (pt L o))]
    --> ⊢ val ψ (mon (width c) (fun k => rot g (pt L (place c k)) - pt L o) (unpack w)) = val ψ (mon (width c) (fun j => pt L (minus (turn g (place c j)) o)) (unpack w))
    exact congrArg _ (mon_congr fun k hk => ⟨by rw [pt_minus h (lt' k hk) ho, pt_turn h hg (lt k hk)], rfl⟩)
  unfold alike at e
  --> e : (have x := fun k => minus (turn g (place c k)) o; have y := fun k => minus (turn g' (place d k)) q; have u := fun p => ∑ j ∈ range (width c), if x j = p then unpack w j else 0; have r := fun p => ∑ j ∈ range (width d), if y j = p then unpack v j else 0; if g < nSym ∧ g' < nSym ∧ o < nNear ∧ q < nNear ∧ (∀ k < width c, u (x k) = r (x k)) ∧ ∀ k < width d, u (y k) = r (y k) then 1 else 0) = 1
  obtain ⟨hg, hg', ho, hq, e1, e2⟩ := ite_one e
  --> hg : g < nSym;  hg' : g' < nSym;  ho : o < nNear;  hq : q < nNear
  --> e1 : ∀ k < width c, (fun p => ∑ j ∈ range (width c), if (fun k => minus (turn g (place c k)) o) j = p then unpack w j else 0) ((fun k => minus (turn g (place c k)) o) k) = (fun p => ∑ j ∈ range (width d), if (fun k => minus (turn g' (place d k)) q) j = p then unpack v j else 0) ((fun k => minus (turn g (place c k)) o) k)
  --> e2 : ∀ k < width d, (fun p => ∑ j ∈ range (width c), if (fun k => minus (turn g (place c k)) o) j = p then unpack w j else 0) ((fun k => minus (turn g' (place d k)) q) k) = (fun p => ∑ j ∈ range (width d), if (fun k => minus (turn g' (place d k)) q) j = p then unpack v j else 0) ((fun k => minus (turn g' (place d k)) q) k)
  rw [move w hc hg ho, move v hd hg' hq]
  --> ⊢ val ψ (mon nPts (pt L) (mon (width c) (fun k => minus (turn g (place c k)) o) (unpack w))) = val ψ (mon nPts (pt L) (mon (width d) (fun k => minus (turn g' (place d k)) q) (unpack v)))
  congr 2; funext p
  --> p : ℕ  ⊢ mon (width c) … (unpack w) p = mon (width d) … (unpack v) p
  by_cases p1 : p ∈ (range (width c)).image fun k => minus (turn g (place c k)) o
  --> p1 : p ∈ image (fun k => minus (turn g (place c k)) o) (range (width c))
  · obtain ⟨k, hk, rfl⟩ := mem_image.1 p1; /-> k : ℕ;  hk : k ∈ range (width c);  p1 : minus (turn g (place c k)) o ∈ image (fun k => minus (turn g (place c k)) o) (range (width c))  ⊢ mon (width c) … (unpack w) (minus (turn g (place c k)) o) = mon (width d) … (unpack v) (minus (turn g (place c k)) o) -/ exact e1 k (mem_range.1 hk)
  --> p1 : p ∉ image (fun k => minus (turn g (place c k)) o) (range (width c))
  by_cases p2 : p ∈ (range (width d)).image fun k => minus (turn g' (place d k)) q
  --> p2 : p ∈ image (fun k => minus (turn g' (place d k)) q) (range (width d))
  · obtain ⟨k, hk, rfl⟩ := mem_image.1 p2; /-> k : ℕ;  hk : k ∈ range (width d);  p1 : minus (turn g' (place d k)) q ∉ image (fun k => minus (turn g (place c k)) o) (range (width c));  p2 : minus (turn g' (place d k)) q ∈ image (fun k => minus (turn g' (place d k)) q) (range (width d))  ⊢ mon (width c) … (unpack w) (minus (turn g' (place d k)) q) = mon (width d) … (unpack v) (minus (turn g' (place d k)) q) -/ exact e2 k (mem_range.1 hk)
  --> p2 : p ∉ image (fun k => minus (turn g' (place d k)) q) (range (width d))
  rw [mon_off _ p1, mon_off _ p2]

variable (hL : 2 * reach < L)
include hL

lemma inj_pt {n} {f : ℕ → ℕ} (lt : ∀ k, k < n → f k < nNear) (ne : ∀ k, k < n → ∀ j, j < k → f j ≠ f k) : Inj n fun k => pt L (f k) :=
  fun i hi j hj e => inj_of ne i hi j hj (pt_inj h hL _ (near_le h (lt i hi)) _ (near_le h (lt j hj)) e)

lemma inj_place {c} (hc : c < 5 + nCls) : Inj (width c) fun k => pt L (place c k) :=
  inj_pt h hL (fun k hk => ((h.class_ok c hc).2.2.2.1 k hk).1) fun k hk => ((h.class_ok c hc).2.2.2.1 k hk).2

lemma op_vanish {a b} (ha : a < nOps) (hb : b < nOps) (hk : kind a = 0 ∧ kind b = 1 ∧ sector a = sector b) (y : Site L)
    (hy : ∀ i, i < slots a → ∀ j, j < slots b → pt L (site a i) - pt L (site b j) ≠ y) : inner ℝ (op ψ a 0) (op ψ b y) = 0 := by
  have inj {a} (ha : a < nOps) (x) : Inj (slots a) fun k => pt L (site a k) + x := fun i hi j hj e =>
    inj_pt h hL (fun k hk => box_le h (h.site_ok a ha k hk).1) (fun k hk => (h.site_ok a ha k hk).2) i hi j hj (add_right_cancel e)
  rw [inner_op]
  --> ⊢ ∑ m ∈ range nCmp, ∑ i ∈ range (terms a m), ∑ j ∈ range (terms b m), coef a m i * coef b m j * B ψ (wordAt a m i 0) (wordAt b m j y) = 0
  refine sum_eq_zero fun m hm => sum_eq_zero fun i hi => sum_eq_zero fun j hj => mul_eq_zero_of_right _ ?_
  --> m : ℕ;  hm : m ∈ range nCmp;  i : ℕ;  hi : i ∈ range (terms a m);  j : ℕ;  hj : j ∈ range (terms b m)
  --> ⊢ B ψ (wordAt a m i 0) (wordAt b m j y) = 0
  obtain ⟨a1, a2⟩ := h.word_ok a ha m (mem_range.1 hm) i (mem_range.1 hi)
  --> a1 : ∀ k < slots a, word a m i k < nLow
  --> a2 : (∑ k ∈ range (slots a), odd (word a m i k)) % 2 = (kind a + phase (sector a) m) % 2
  obtain ⟨b1, b2⟩ := h.word_ok b hb m (mem_range.1 hm) j (mem_range.1 hj)
  --> b1 : ∀ k < slots b, word b m j k < nLow
  --> b2 : (∑ k ∈ range (slots b), odd (word b m j k)) % 2 = (kind b + phase (sector b) m) % 2
  refine B_vanish ψ h (inj ha _) (inj hb _) (fun k hk => (a1 k hk).trans_le h.sizes_ok.2.1)
    (fun k hk => (b1 k hk).trans_le h.sizes_ok.2.1) (fun i hi j hj e => hy i hi j hj (by linear_combination e)) ?_
  --> ⊢ (∑ k ∈ range (slots a), odd (word a m i k) + ∑ k ∈ range (slots b), odd (word b m j k)) % 2 = 1
  rw [hk.2.2] at a2; /-> a2 : (∑ k ∈ range (slots a), odd (word a m i k)) % 2 = (kind a + phase (sector b) m) % 2 -/ omega

/-! ## The identity -/

lemma class_terms {c} (hc : c < 5 + nCls) : weight c * M ψ (left c) (right c) (apart c) =
    ∑ m ∈ range nCmp, ∑ i ∈ range (terms (left c) m), ∑ j ∈ range (terms (right c) m), ∑ e ∈ range (ways c m i j (width c)),
      newCoef c m i j e * val ψ (mon (width c) (fun k => pt L (place c k)) (newLet c m i j e)) := by
  obtain ⟨c1, c2, c3, -, c5, c6⟩ := h.class_ok c hc
  --> c1 : left c < nOps;  c2 : right c < nOps;  c3 : apart c < nDis
  --> c5 : ∀ j < slots (left c), j < width c ∧ place c j = site (left c) j
  --> c6 : ∀ j < slots (right c), slotOf c j < width c ∧ place c (slotOf c j) = plus (site (right c) j) (apart c)
  simp only [M, inner_op, mul_sum]
  --> ⊢ ∑ x ∈ range nCmp, ∑ x_1 ∈ range (terms (left c) x), ∑ i ∈ range (terms (right c) x), weight c * (coef (left c) x x_1 * coef (right c) x i * B ψ (wordAt (left c) x x_1 0) (wordAt (right c) x i (pt L (apart c)))) = …
  refine sum_eq fun m hm => sum_eq fun i hi => sum_eq fun j hj => ?_
  --> m : ℕ;  hm : m < nCmp;  i : ℕ;  hi : i < terms (left c) m;  j : ℕ;  hj : j < terms (right c) m
  --> ⊢ weight c * (coef (left c) m i * coef (right c) m j * B ψ (wordAt (left c) m i 0) (wordAt (right c) m j (pt L (apart c)))) = …
  have e1 : wordAt (left c) m i 0 = mon (width c) (fun k => pt L (place c k)) (leftLet c m i) :=
    Eq.trans (mon_congr fun k hk => ⟨by rw [add_zero, (c5 k hk).2], rfl⟩)
      (mon_push (fun k => pt L (place c k)) (fun j => j) (word (left c) m i) fun k hk => (c5 k hk).1)
  have e2 : wordAt (right c) m j (pt L (apart c)) = mon (width c) (fun k => pt L (place c k)) (rightLet c m j) :=
    Eq.trans (mon_congr fun k hk => ⟨by rw [(c6 k hk).2, pt_plus h (h.site_ok _ c2 k hk).1 c3], rfl⟩)
      (mon_push (fun k => pt L (place c k)) (slotOf c) (word (right c) m j) fun k hk => (c6 k hk).1)
  rw [e1, e2, B_mul ψ h (inj_place h hL hc) ((h.low_ok c hc m hm).1 i hi) ((h.low_ok c hc m hm).2 j hj) (digit c m i j), mul_sum, mul_sum]
  --> ⊢ ∑ i_1 ∈ range (∏ k ∈ range (width c), mulLen (leftLet c m i k) (rightLet c m j k)), weight c * (… * ((∏ k ∈ range (width c), mulCoef (leftLet c m i k) (rightLet c m j k) (digit c m i j i_1 k)) * val ψ (mon (width c) (fun k => pt L (place c k)) fun k => mulLet (leftLet c m i k) (rightLet c m j k) (digit c m i j i_1 k)))) = …
  · refine sum_eq fun e _ => ?_
    --> e : ℕ;  x✝ : e < ∏ k ∈ range (width c), mulLen (leftLet c m i k) (rightLet c m j k)
    --> ⊢ weight c * (… * ((∏ k ∈ range (width c), mulCoef (leftLet c m i k) (rightLet c m j k) (digit c m i j e k)) * val ψ (mon (width c) (fun k => pt L (place c k)) fun k => mulLet (leftLet c m i k) (rightLet c m j k) (digit c m i j e k)))) = …
    simp only [newCoef, mul_assoc]; /-> ⊢ weight c * (coef (left c) m i * (coef (right c) m j * …)) = weight c * (coef (left c) m i * (coef (right c) m j * ((∏ k ∈ range (width c), mulCoef (leftLet c m i k) (rightLet c m j k) (digit c m i j e k)) * …))) -/ rfl
  --> ⊢ ∀ (e k : ℕ), digit c m i j e k = (e / ∏ j_1 ∈ range k, mulLen (leftLet c m i j_1) (rightLet c m j j_1)) % mulLen (leftLet c m i k) (rightLet c m j k)
  · intro e k
    --> e k : ℕ
    simp only [digit, ways]
    --> ⊢ (if … = 1 then 0 else (e / ∏ k ∈ range k, mulLen (leftLet c m i k) (rightLet c m j k)) % mulLen (leftLet c m i k) (rightLet c m j k)) = (e / ∏ k ∈ range k, mulLen (leftLet c m i k) (rightLet c m j k)) % mulLen (leftLet c m i k) (rightLet c m j k)
    split_ifs with n
    --> n : mulLen (leftLet c m i k) (rightLet c m j k) = 1
    --> ⊢ 0 = (e / ∏ k ∈ range k, mulLen (leftLet c m i k) (rightLet c m j k)) % mulLen (leftLet c m i k) (rightLet c m j k)
    exacts [by rw [n, Nat.mod_one], rfl]

lemma all_terms : ∑ c ∈ range (5 + nCls), weight c * M ψ (left c) (right c) (apart c) =
    ∑ t ∈ range termTotal, termCoef t * termVal ψ (termC t) (termWord t) := by
  rw [sum_eq fun c hc => class_terms ψ h hL hc, sum_divmod, sum_eq fun k _ => sum_divmod _ _ _]
  refine (sum_enum (pos := fun k j => pairStart k + j) h.pair_ok _).trans ?_
  refine (sum_enum (pos := fun k j => termStart k + j) h.term_ok _).trans (sum_eq fun t ht => ?_)
  --> t : ℕ;  ht : t < termTotal  ⊢ (long)
  have := ite_one (h.packed_ok t ht)
  --> this : ∀ k < width (termC t), unpack (termWord t) k < nLet ∧ newLet (termC t) (pairM (termOwn t)) (pairI (termOwn t)) (pairJ (termOwn t)) (termSub t) k = unpack (termWord t) k
  --> ⊢ (long)
  exact congrArg (termCoef t * val ψ ·) (mon_congr fun k hk => ⟨rfl, (this k hk).2⟩)

omit hL in
lemma termC_lt {t} (ht : t < termTotal) : termC t < 5 + nCls :=
  (Nat.div_lt_iff_lt_mul h.sizes_ok.2.2.2.1).2 (h.pair_ok.2 _ (h.term_ok.2 t ht).1).1

lemma odd_val {t} (ht : t < termTotal) (e : oddness (termC t) (termWord t) = 1) : termVal ψ (termC t) (termWord t) = 0 :=
  B_vanish ψ h (K := 0) (s := fun _ => 0) (u := fun _ => 0) (fun _ hi => absurd hi (Nat.not_lt_zero _)) (inj_place h hL (termC_lt h ht))
    (fun _ hi => absurd hi (Nat.not_lt_zero _)) (fun k hk => (ite_one (h.packed_ok t ht) k hk).1) (fun _ hi => absurd hi (Nat.not_lt_zero _))
    (by rw [sum_range_zero, zero_add]; /-> ⊢ (∑ k ∈ range (width (termC t)), odd (unpack (termWord t) k)) % 2 = 1 -/ exact e)

lemma identity (hψ : IsState ψ) : ∑ c ∈ range (5 + nCls), weight c * M ψ (left c) (right c) (apart c) ≤ slack * Z L := by
  refine le_trans ?_ (mul_le_mul_of_nonneg_right h.identity_ok Z_pos.le)
  --> ⊢ … ≤ (∑ k ∈ range nKey, ∑ i ∈ range (likeLen k), if leader k i = i then |∑ j ∈ range (likeLen k), if leader k j = i then termCoef (likeAt k j) else 0| * termNorm (likeAt k i) else 0) * Z L
  rw [all_terms ψ h hL, sum_buckets h.like_ok, sum_mul]
  --> ⊢ ∑ k ∈ range nKey, ∑ j ∈ range (likeLen k), termCoef (likeAt k j) * termVal ψ (termC (likeAt k j)) (termWord (likeAt k j)) ≤ ∑ i ∈ range nKey, (∑ i_1 ∈ range (likeLen i), if leader i i_1 = i_1 then |∑ j ∈ range (likeLen i), if leader i j = i_1 then termCoef (likeAt i j) else 0| * termNorm (likeAt i i_1) else 0) * Z L
  refine sum_le fun k hk => ?_
  --> k : ℕ;  hk : k < nKey
  --> ⊢ … ≤ (∑ i ∈ range (likeLen k), if leader k i = i then |∑ j ∈ range (likeLen k), if leader k j = i then termCoef (likeAt k j) else 0| * termNorm (likeAt k i) else 0) * Z L
  have l := h.leader_ok k hk
  --> l : ∀ j < likeLen k, likeAt k j < termTotal ∧ leader k j < likeLen k ∧ leader k (leader k j) = leader k j ∧ same (likeAt k j) (likeAt k (leader k j)) = 1
  have eq {s t} (hs : s < termTotal) (ht : t < termTotal) (e : same s t = 1) :
      termVal ψ (termC s) (termWord s) = termVal ψ (termC t) (termWord t) := by
    unfold same at e
    --> e : (if live = 1 then if s = t ∨ oddness (termC s) (termWord s) = 1 ∧ oddness (termC t) (termWord t) = 1 then 1 else alike (termC s) (termWord s) (termHash s % 8) (anchor (termC s) (termWord s) (termHash s % 8)) (termC t) (termWord t) (termHash t % 8) (anchor (termC t) (termWord t) (termHash t % 8)) else 0) = 1
    split_ifs at e with e1 e2
    --> e1 : live = 1;  e2 : s = t ∨ oddness (termC s) (termWord s) = 1 ∧ oddness (termC t) (termWord t) = 1
    --> e : 1 = 1
    · rcases e2 with rfl | ⟨a, b⟩
      --> ht : s < termTotal  ⊢ termVal ψ (termC s) (termWord s) = termVal ψ (termC s) (termWord s)
      exacts [rfl, by rw [odd_val ψ h hL hs a, odd_val ψ h hL ht b]]
    --> e1 : live = 1
    --> e2 : ¬(s = t ∨ oddness (termC s) (termWord s) = 1 ∧ oddness (termC t) (termWord t) = 1)
    --> e : alike (termC s) (termWord s) (termHash s % 8) (anchor (termC s) (termWord s) (termHash s % 8)) (termC t) (termWord t) (termHash t % 8) (anchor (termC t) (termWord t) (termHash t % 8)) = 1
    · exact alike_val ψ h (termC_lt h hs) (termC_lt h ht) e
  rw [sum_eq fun j hj => congrArg (termCoef (likeAt k j) * ·) (eq (l j hj).1 (l _ (l j hj).2.1).1 (l j hj).2.2.2),
    sum_gather (fun j hj => (l j hj).2.1) _ fun i => termVal ψ (termC (likeAt k i)) (termWord (likeAt k i)), sum_mul]
  --> ⊢ ∑ d ∈ range (likeLen k), (∑ j ∈ range (likeLen k), if leader k j = d then termCoef (likeAt k j) else 0) * termVal ψ (termC (likeAt k d)) (termWord (likeAt k d)) ≤ ∑ i ∈ range (likeLen k), (if leader k i = i then … else 0) * Z L
  refine sum_le fun i hi => ?_
  --> i : ℕ;  hi : i < likeLen k
  --> ⊢ (∑ j ∈ range (likeLen k), …) * termVal ψ (termC (likeAt k i)) (termWord (likeAt k i)) ≤ (if leader k i = i then |∑ j ∈ range (likeLen k), if leader k j = i then termCoef (likeAt k j) else 0| * termNorm (likeAt k i) else 0) * Z L
  have ht := (l i hi).1
  --> ht : likeAt k i < termTotal
  split_ifs with e
  --> e : leader k i = i
  --> ⊢ (∑ j ∈ range (likeLen k), if leader k j = i then termCoef (likeAt k j) else 0) * termVal ψ (termC (likeAt k i)) (termWord (likeAt k i)) ≤ |∑ j ∈ range (likeLen k), if leader k j = i then termCoef (likeAt k j) else 0| * termNorm (likeAt k i) * Z L
  · rw [mul_assoc]
    --> ⊢ … ≤ … * (termNorm (likeAt k i) * Z L)
    refine (le_abs_self _).trans ((abs_mul _ _).le.trans (mul_le_mul_of_nonneg_left ?_ (abs_nonneg _)))
    --> ⊢ |termVal ψ (termC (likeAt k i)) (termWord (likeAt k i))| ≤ termNorm (likeAt k i) * Z L
    unfold termNorm
    --> ⊢ … ≤ (if oddness (termC (likeAt k i)) (termWord (likeAt k i)) = 1 then 0 else ∏ k_1 ∈ range (width (termC (likeAt k i))), normOf (unpack (termWord (likeAt k i)) k_1)) * Z L
    split_ifs with o
    --> o : oddness (termC (likeAt k i)) (termWord (likeAt k i)) = 1
    --> ⊢ |termVal ψ (termC (likeAt k i)) (termWord (likeAt k i))| ≤ 0 * Z L
    · rw [odd_val ψ h hL ht o]; /-> ⊢ |0| ≤ 0 * Z L -/ simp
    --> o : ¬oddness (termC (likeAt k i)) (termWord (likeAt k i)) = 1
    --> ⊢ … ≤ (∏ k_1 ∈ range (width (termC (likeAt k i))), …) * Z L
    · exact val_bound ψ h hψ (inj_place h hL (termC_lt h ht)) fun k hk => (ite_one (h.packed_ok _ ht) k hk).1
  --> e : ¬leader k i = i
  --> ⊢ (∑ j ∈ range (likeLen k), if leader k j = i then termCoef (likeAt k j) else 0) * termVal ψ (termC (likeAt k i)) (termWord (likeAt k i)) ≤ 0 * Z L
  · rw [sum_eq_zero fun j hj => if_neg fun c => e (by rw [← c]; exact (l j (mem_range.1 hj)).2.2.1), zero_mul, zero_mul]

end Bootstrap
end

/-! ## Positivity -/

noncomputable section
namespace Bootstrap
open Finset Numerics

lemma sum_sectors {E : Type} [NormedAddCommGroup E] [InnerProductSpace ℝ E] (h : Facts) (R : ℕ → ℕ) (p q : ℕ → ℕ → E) :
    ∑ z ∈ range nSec, ∑ s ∈ range (R z), inner ℝ (∑ a ∈ range nOps, if sector a = z then p a s else 0)
        (∑ a ∈ range nOps, if sector a = z then q a s else 0) =
      ∑ a ∈ range nOps, ∑ b ∈ range nOps, if sector a = sector b then ∑ s ∈ range (R (sector a)), inner ℝ (p a s) (q b s) else 0 := by
  simp only [sum_inner]
  --> ⊢ ∑ x ∈ range nSec, ∑ x_1 ∈ range (R x), ∑ i ∈ range nOps, inner ℝ (if sector i = x then p i x_1 else 0) (∑ a ∈ range nOps, if sector a = x then q a x_1 else 0) = …
  rw [sum_eq fun z _ => sum_comm, sum_comm]
  --> ⊢ ∑ y ∈ range nOps, ∑ x ∈ range nSec, ∑ x_1 ∈ range (R x), inner ℝ (if sector y = x then p y x_1 else 0) … = …
  refine sum_eq fun a ha => ?_
  --> a : ℕ;  ha : a < nOps
  --> ⊢ ∑ x ∈ range nSec, ∑ x_1 ∈ range (R x), inner ℝ (if sector a = x then p a x_1 else 0) … = …
  rw [sum_one _ (h.entry_ok a ha).1 fun z _ ne => by simp [ne.symm]]
  --> ⊢ ∑ x ∈ range (R (sector a)), inner ℝ (if sector a = sector a then p a x else 0) (∑ a_1 ∈ range nOps, if sector a_1 = sector a then q a_1 x else 0) = …
  simp only [inner_sum]
  --> ⊢ ∑ x ∈ range (R (sector a)), ∑ i ∈ range nOps, inner ℝ (if True then p a x else 0) (if sector i = sector a then q i x else 0) = …
  rw [sum_comm]; refine sum_eq fun b _ => ?_
  --> b : ℕ;  x✝ : b < nOps
  --> ⊢ ∑ x ∈ range (R (sector a)), inner ℝ (if True then p a x else 0) (if sector b = sector a then q b x else 0) = …
  by_cases e : sector a = sector b
  --> e : sector a = sector b
  · simp [e]
  --> e : ¬sector a = sector b
  · simp [e, Ne.symm e]

lemma sum_triangle (n : ℕ) (f : ℕ → ℕ → ℝ) (hf : ∀ a b, f a b = f b a) : ∑ a ∈ range n, ∑ b ∈ range n, f a b =
    ∑ a ∈ range n, ∑ b ∈ range n, if b ≤ a then ((if a = b then 1 else 2 : ℕ) : ℝ) * f a b else 0 := by
  refine mul_left_cancel₀ two_ne_zero ?_
  --> ⊢ 2 * ∑ a ∈ range n, ∑ b ∈ range n, f a b = 2 * …
  conv_rhs => rw [two_mul]; arg 2; rw [sum_comm]
  --> ⊢ … = (∑ a ∈ range n, …) + ∑ y ∈ range n, ∑ x ∈ range n, if y ≤ x then ↑(if x = y then 1 else 2) * f x y else 0
  simp only [← sum_add_distrib, mul_sum]
  --> ⊢ ∑ x ∈ range n, ∑ i ∈ range n, 2 * f x i = ∑ x ∈ range n, ∑ x_1 ∈ range n, ((if x_1 ≤ x then ↑(if x = x_1 then 1 else 2) * f x x_1 else 0) + if x ≤ x_1 then ↑(if x_1 = x then 1 else 2) * f x_1 x else 0)
  refine sum_eq fun a _ => sum_eq fun b _ => ?_
  --> a : ℕ;  x✝¹ : a < n;  b : ℕ;  x✝ : b < n
  --> ⊢ 2 * f a b = (if b ≤ a then ↑(if a = b then 1 else 2) * f a b else 0) + if a ≤ b then ↑(if b = a then 1 else 2) * f b a else 0
  rw [hf b a]
  --> ⊢ 2 * f a b = … + if a ≤ b then ↑(if b = a then 1 else 2) * f a b else 0
  split_ifs <;> first | omega | (push_cast; ring)

lemma filterSum_eq (z a b d : ℕ) : filterSum z a b d = ∑ i ∈ range (filterSize z), filterPair z a b d i (filterNext i d) := by
  rw [filterSum, Nat.cast_sum, Nat.cast_sum, ← sum_sub_distrib, mul_sum]
  --> ⊢ ∑ i ∈ range (filterSize z), filterUnit z * filterUnit z * (↑(filterPlus z a b d i (filterNext i d)) - ↑(filterMinus z a b d i (filterNext i d))) = …
  refine sum_eq fun i _ => ?_
  --> i : ℕ;  x✝ : i < filterSize z
  --> ⊢ filterUnit z * filterUnit z * (↑(filterPlus z a b d i (filterNext i d)) - ↑(filterMinus z a b d i (filterNext i d))) = filterPair z a b d i (filterNext i d)
  unfold filterPlus filterMinus filterPair
  split_ifs
  --> h✝ : filterNext i d < filterSize z ∧ minus (filterNext i d) i = d
  --> ⊢ filterUnit z * filterUnit z * (↑(∑ s ∈ range nWide, (kernelUp z a i s * kernelUp z b (filterNext i d) s + kernelDown z a i s * kernelDown z b (filterNext i d) s)) - ↑(∑ s ∈ range nWide, (kernelUp z a i s * kernelDown z b (filterNext i d) s + kernelDown z a i s * kernelUp z b (filterNext i d) s))) = ∑ s ∈ range nWide, kernel z a i s * kernel z b (filterNext i d) s
  · rw [Nat.cast_sum, Nat.cast_sum, ← sum_sub_distrib, mul_sum]
    --> ⊢ ∑ i_1 ∈ range nWide, filterUnit z * filterUnit z * (↑(kernelUp z a i i_1 * kernelUp z b (filterNext i d) i_1 + kernelDown z a i i_1 * kernelDown z b (filterNext i d) i_1) - ↑(kernelUp z a i i_1 * kernelDown z b (filterNext i d) i_1 + kernelDown z a i i_1 * kernelUp z b (filterNext i d) i_1)) = …
    exact sum_eq fun s _ => by simp only [kernel]; push_cast; /-> s : ℕ;  x✝ : s < nWide  ⊢ (long) -/ ring
  --> h✝ : ¬(filterNext i d < filterSize z ∧ minus (filterNext i d) i = d)
  --> ⊢ filterUnit z * filterUnit z * (↑0 - ↑0) = 0
  · simp

/-- The filter is a contraction, on any translation-invariant family of vectors. -/
lemma contraction {L : ℕ} [NeZero L] {E : Type} [NormedAddCommGroup E] [InnerProductSpace ℝ E] (h : Facts) {z} (hz : z < nSec)
    (v : ℕ → Site L → E) (hv : ∀ a b x y, inner ℝ (v a x) (v b y) = inner ℝ (v a 0) (v b (y - x))) :
    ∑ s ∈ range nWide, ‖∑ t ∈ range nLong, ∑ r ∈ range (filterSize z), kernel z t r s • v t (pt L r)‖ ^ 2 ≤ ∑ t ∈ range nLong, ‖v t 0‖ ^ 2 := by
  obtain ⟨f1, f2⟩ := h.filter_ok z hz
  --> f1 : filterSize z ≤ nFil
  --> f2 : ∀ a < nLong, units (2 + z) + (∑ b ∈ range nLong, (filterGap z a b + filterGap z b a)) / 2 ≤ 1
  have lt {i} (hi : i < filterSize z) := fil_le h (hi.trans_le f1)
  --> lt : ∀ {i : ℕ}, i < filterSize z → i < nNear
  have nrm (b x) : ‖v b x‖ = ‖v b 0‖ := by rw [norm_eq_sqrt_real_inner, hv, sub_self, ← norm_eq_sqrt_real_inner]
  conv_lhs => simp only [← real_inner_self_eq_norm_sq]
  --> ⊢ ∑ x ∈ range nWide, inner ℝ (∑ t ∈ range nLong, ∑ r ∈ range (filterSize z), kernel z t r x • v t (pt L r)) (∑ t ∈ range nLong, ∑ r ∈ range (filterSize z), kernel z t r x • v t (pt L r)) ≤ ∑ t ∈ range nLong, ‖v t 0‖ ^ 2
  rw [inner_rows nWide nLong (fun _ => filterSize z)]
  --> ⊢ ∑ a ∈ range nLong, ∑ b ∈ range nLong, ∑ i ∈ range (filterSize z), ∑ j ∈ range (filterSize z), (∑ s ∈ range nWide, kernel z a i s * kernel z b j s) * inner ℝ (v a (pt L i)) (v b (pt L j)) ≤ ∑ t ∈ range nLong, ‖v t 0‖ ^ 2
  have step (a b) : ∑ i ∈ range (filterSize z), ∑ j ∈ range (filterSize z),
      (∑ s ∈ range nWide, kernel z a i s * kernel z b j s) * inner ℝ (v a (pt L i)) (v b (pt L j)) ≤
      ∑ d ∈ range nPts, (if a = b ∧ d = 0 then units (2 + z) else 0) * inner ℝ (v a 0) (v b (pt L d)) + filterGap z a b * (‖v a 0‖ * ‖v b 0‖) := by
    simp only [filterGap, filterSum_eq]
    --> ⊢ … ≤ … + (∑ x ∈ range nPts, |∑ i ∈ range (filterSize z), filterPair z a b x i (filterNext i x) - if a = b ∧ x = 0 then units (2 + z) else 0|) * (‖v a 0‖ * ‖v b 0‖)
    refine le_of_eq_of_le ?_ (near _ _ _ _ _ fun d => by rw [← nrm b (pt L d)]; /-> d : ℕ  ⊢ |inner ℝ (v a 0) (v b (pt L d))| ≤ ‖v a 0‖ * ‖v b (pt L d)‖ -/ exact abs_real_inner_le_norm _ _)
    --> ⊢ … = ∑ d ∈ range nPts, (∑ i ∈ range (filterSize z), filterPair z a b d i (filterNext i d)) * inner ℝ (v a 0) (v b (pt L d))
    conv_rhs => simp only [sum_mul]; rw [sum_comm]
    --> ⊢ … = ∑ y ∈ range (filterSize z), ∑ x ∈ range nPts, filterPair z a b x y (filterNext y x) * inner ℝ (v a 0) (v b (pt L x))
    refine sum_eq fun i hi => ?_
    --> i : ℕ;  hi : i < filterSize z
    --> ⊢ … = ∑ x ∈ range nPts, filterPair z a b x i (filterNext i x) * inner ℝ (v a 0) (v b (pt L x))
    simp only [filterPair, Nat.cast_zero]
    --> ⊢ … = ∑ x ∈ range nPts, (if filterNext i x < filterSize z ∧ minus (filterNext i x) i = x then ∑ s ∈ range nWide, kernel z a i s * kernel z b (filterNext i x) s else 0) * inner ℝ (v a 0) (v b (pt L x))
    refine Eq.trans (sum_eq fun j hj => ?_) (sum_lookup (D := fun j => minus j i) (J := filterNext i)
      (fun j hj => ⟨(h.minus_ok j (lt hj) i (lt hi)).1, h.next_ok i (hi.trans_le f1) j (hj.trans_le f1)⟩)
      (fun j => ∑ s ∈ range nWide, kernel z a i s * kernel z b j s) fun d => inner ℝ (v a 0) (v b (pt L d)))
    --> j : ℕ;  hj : j < filterSize z
    --> ⊢ … = (∑ s ∈ range nWide, kernel z a i s * kernel z b j s) * inner ℝ (v a 0) (v b (pt L (minus j i)))
    rw [hv, pt_minus h (lt hj) (lt hi)]
  refine (sum_le fun a _ => sum_le fun b _ => step a b).trans ?_
  --> ⊢ ∑ i ∈ range nLong, ∑ i_1 ∈ range nLong, (∑ d ∈ range nPts, (if i = i_1 ∧ d = 0 then units (2 + z) else 0) * inner ℝ (v i 0) (v i_1 (pt L d)) + filterGap z i i_1 * (‖v i 0‖ * ‖v i_1 0‖)) ≤ ∑ t ∈ range nLong, ‖v t 0‖ ^ 2
  simp only [sum_add_distrib]
  --> ⊢ ∑ x ∈ range nLong, ∑ x_1 ∈ range nLong, ∑ d ∈ range nPts, (if x = x_1 ∧ d = 0 then units (2 + z) else 0) * inner ℝ (v x 0) (v x_1 (pt L d)) + ∑ x ∈ range nLong, ∑ x_1 ∈ range nLong, filterGap z x x_1 * (‖v x 0‖ * ‖v x_1 0‖) ≤ ∑ t ∈ range nLong, ‖v t 0‖ ^ 2
  rw [sum_diagonal nLong (fun _ _ => nPts) (fun _ _ => by have := h.sizes_ok; omega) fun _ => units (2 + z)]
  --> ⊢ ∑ a ∈ range nLong, units (2 + z) * inner ℝ (v a 0) (v a (pt L 0)) + … ≤ ∑ t ∈ range nLong, ‖v t 0‖ ^ 2
  refine (add_le_add le_rfl (absorb _ (filterGap z) (fun _ => 1) _ (fun _ _ => sum_nonneg fun _ _ => abs_nonneg _) fun _ _ => one_pos)).trans ?_
  --> ⊢ … + ∑ a ∈ range nLong, (∑ b ∈ range nLong, (filterGap z a b + filterGap z b a) * 1) / (2 * 1) * ‖v a 0‖ ^ 2 ≤ ∑ t ∈ range nLong, ‖v t 0‖ ^ 2
  rw [← sum_add_distrib]
  --> ⊢ ∑ x ∈ range nLong, (units (2 + z) * inner ℝ (v x 0) (v x (pt L 0)) + (∑ b ∈ range nLong, (filterGap z x b + filterGap z b x) * 1) / (2 * 1) * ‖v x 0‖ ^ 2) ≤ ∑ t ∈ range nLong, ‖v t 0‖ ^ 2
  refine sum_le fun a ha => ?_
  --> a : ℕ;  ha : a < nLong
  --> ⊢ units (2 + z) * inner ℝ (v a 0) (v a (pt L 0)) + (∑ b ∈ range nLong, (filterGap z a b + filterGap z b a) * 1) / (2 * 1) * ‖v a 0‖ ^ 2 ≤ ‖v a 0‖ ^ 2
  simp only [mul_one, pt_zero h, real_inner_self_eq_norm_sq, ← add_mul]
  --> ⊢ (units (2 + z) + (∑ x ∈ range nLong, (filterGap z a x + filterGap z x a)) / 2) * ‖v a 0‖ ^ 2 ≤ ‖v a 0‖ ^ 2
  exact mul_le_of_le_one_left (sq_nonneg _) (f2 a ha)

variable {L : ℕ} [NeZero L] (ψ : (Site L → Fin (twoS + 1)) → ℂ)

def part (a s : ℕ) (x : Site L) : Full L := ∑ i ∈ range (copies a), entry a i s • op ψ a (pt L (position a i) + x)
def row (z s : ℕ) (x : Site L) : Full L := ∑ a ∈ range nOps, if sector a = z then part ψ a s x else 0
def smear (z s : ℕ) (v : ℕ → Site L → Full L) : Full L :=
  ∑ t ∈ range nLong, ∑ r ∈ range (filterSize z), kernel z t r s • v (nLong + t) (pt L r)
def total (q : ℕ → ℕ → ℕ → ℝ) : ℝ := ∑ a ∈ range nOps, ∑ b ∈ range nOps, ∑ d ∈ range (span a b), q a b d * M ψ a b d

lemma inner_part (a b s t : ℕ) (x y : Site L) : inner ℝ (part ψ a s x) (part ψ b t y) = ∑ i ∈ range (copies a), ∑ j ∈ range (copies b),
    entry a i s * entry b j t * inner ℝ (op ψ a 0) (op ψ b (pt L (position b j) - pt L (position a i) + (y - x))) := by
  rw [part, sum_inner]; refine sum_eq fun i _ => ?_
  --> i : ℕ;  x✝ : i < copies a
  --> ⊢ inner ℝ (entry a i s • op ψ a (pt L (position a i) + x)) (part ψ b t y) = …
  rw [part, inner_sum]; refine sum_eq fun j _ => ?_
  --> j : ℕ;  x✝ : j < copies b  ⊢ inner ℝ … (entry b j t • op ψ b (pt L (position b j) + y)) = …
  rw [real_inner_smul_left, real_inner_smul_right, op_shift, mul_assoc, add_sub_add_comm]

lemma row_shift (z s t : ℕ) (x y : Site L) : inner ℝ (row ψ z s x) (row ψ z t y) = inner ℝ (row ψ z s 0) (row ψ z t (y - x)) := by
  simp only [row, sum_inner, inner_sum]
  --> ⊢ ∑ x_1 ∈ range nOps, ∑ i ∈ range nOps, inner ℝ (if sector i = z then part ψ i s x else 0) (if sector x_1 = z then part ψ x_1 t y else 0) = ∑ x_1 ∈ range nOps, ∑ i ∈ range nOps, inner ℝ (if sector i = z then part ψ i s 0 else 0) (if sector x_1 = z then part ψ x_1 t (y - x) else 0)
  refine sum_eq fun a _ => sum_eq fun b _ => ?_
  --> a : ℕ;  x✝¹ : a < nOps;  b : ℕ;  x✝ : b < nOps
  --> ⊢ inner ℝ (if sector b = z then part ψ b s x else 0) (if sector a = z then part ψ a t y else 0) = inner ℝ (if sector b = z then part ψ b s 0 else 0) (if sector a = z then part ψ a t (y - x) else 0)
  split_ifs <;> simp only [inner_part, sub_zero, inner_zero_left, inner_zero_right]

variable (h : Facts)
include h

lemma position_lt {a i} (ha : a < nOps) (hi : i < copies a) : position a i < nBox := ((h.entry_ok a ha).2.2.2 i hi).1

lemma total_gram : ∑ z ∈ range nSec, ∑ s ∈ range (rows z), ‖row ψ z s 0‖ ^ 2 = total ψ fullGram := by
  simp only [← real_inner_self_eq_norm_sq, row]
  --> ⊢ ∑ x ∈ range nSec, ∑ s ∈ range (rows x), inner ℝ (∑ a ∈ range nOps, if sector a = x then part ψ a s 0 else 0) (∑ a ∈ range nOps, if sector a = x then part ψ a s 0 else 0) = total ψ fullGram
  rw [sum_sectors h rows (fun a s => part ψ a s 0) fun a s => part ψ a s 0, sum_triangle]
  swap
  --> ⊢ ∀ (a b : ℕ), (if sector a = sector b then ∑ s ∈ range (rows (sector a)), inner ℝ (part ψ a s 0) (part ψ b s 0) else 0) = if sector b = sector a then ∑ s ∈ range (rows (sector b)), inner ℝ (part ψ b s 0) (part ψ a s 0) else 0
  · intro a b
    --> a b : ℕ
    by_cases e : sector a = sector b
    --> e : sector a = sector b
    · simp only [e, real_inner_comm]
    --> e : ¬sector a = sector b
    · rw [if_neg e, if_neg (Ne.symm e)]
  --> ⊢ (∑ a ∈ range nOps, ∑ b ∈ range nOps, if b ≤ a then ↑(if a = b then 1 else 2) * if sector a = sector b then ∑ s ∈ range (rows (sector a)), inner ℝ (part ψ a s 0) (part ψ b s 0) else 0 else 0) = total ψ fullGram
  refine sum_eq fun a ha => sum_eq fun b hb => ?_
  --> a : ℕ;  ha : a < nOps;  b : ℕ;  hb : b < nOps
  --> ⊢ (if b ≤ a then … else 0) = ∑ d ∈ range (span a b), fullGram a b d * M ψ a b d
  by_cases c : b ≤ a ∧ sector a = sector b
  swap
  --> c : ¬(b ≤ a ∧ sector a = sector b)
  · simp only [fullGram, if_neg c, zero_mul, sum_const_zero]
    --> ⊢ (if b ≤ a then ↑(if a = b then 1 else 2) * if sector a = sector b then ∑ s ∈ range (rows (sector a)), inner ℝ (part ψ a s 0) (part ψ b s 0) else 0 else 0) = 0
    by_cases e : b ≤ a
    --> e : b ≤ a
    · rw [if_pos e, if_neg fun s => c ⟨e, s⟩, mul_zero]
    --> e : ¬b ≤ a
    · rw [if_neg e]
  --> c : b ≤ a ∧ sector a = sector b
  simp only [fullGram, if_pos c, if_pos c.1, if_pos c.2, mul_assoc, ← mul_sum]
  --> ⊢ ↑(if a = b then 1 else 2) * … = ↑(if a = b then 1 else 2) * ∑ i ∈ range (span a b), (∑ i_1 ∈ range (copies a), entryPair a b i i_1 (copyAt b (min nBox (plus (position a i_1) i)))) * M ψ a b i
  congr 1
  --> ⊢ ∑ s ∈ range (rows (sector a)), inner ℝ (part ψ a s 0) (part ψ b s 0) = ∑ i ∈ range (span a b), (∑ i_1 ∈ range (copies a), entryPair a b i i_1 (copyAt b (min nBox (plus (position a i_1) i)))) * M ψ a b i
  simp only [inner_part, sum_mul, sub_zero, add_zero]
  --> ⊢ ∑ x ∈ range (rows (sector a)), ∑ x_1 ∈ range (copies a), ∑ x_2 ∈ range (copies b), entry a x_1 x * entry b x_2 x * inner ℝ (op ψ a 0) (op ψ b (pt L (position b x_2) - pt L (position a x_1))) = ∑ x ∈ range (span a b), ∑ i ∈ range (copies a), entryPair a b x i (copyAt b (min nBox (plus (position a i) x))) * M ψ a b x
  rw [sum_comm, sum_comm (s := range (span a b))]; refine sum_eq fun i hi => ?_
  --> i : ℕ;  hi : i < copies a
  --> ⊢ ∑ x ∈ range (rows (sector a)), ∑ x_1 ∈ range (copies b), entry a i x * entry b x_1 x * inner ℝ (op ψ a 0) (op ψ b (pt L (position b x_1) - pt L (position a i))) = ∑ x ∈ range (span a b), …
  simp only [entryPair, entryFix, if_pos hi]
  rw [sum_comm]
  refine Eq.trans (sum_eq fun j hj => ?_) (sum_lookup (D := fun j => minus (position b j) (position a i))
    (J := fun d => copyAt b (min nBox (plus (position a i) d))) (((h.span_ok a ha b hb).2.resolve_left (not_not.2 c)) i hi)
    (fun j => ∑ s ∈ range (rows (sector a)), entry a i s * entry b j s) (M ψ a b)) |>.trans (sum_eq fun d _ => ?_)
  --> j : ℕ;  hj : j < copies b
  --> ⊢ ∑ x ∈ range (rows (sector a)), entry a i x * entry b j x * inner ℝ (op ψ a 0) (op ψ b (pt L (position b j) - pt L (position a i))) = (∑ s ∈ range (rows (sector a)), entry a i s * entry b j s) * M ψ a b (minus (position b j) (position a i))
  · rw [sum_mul, M, pt_minus h (box_le h (position_lt h hb hj)) (box_le h (position_lt h ha hi))]
  --> d : ℕ;  x✝ : d < span a b  ⊢ (long)
  · generalize copyAt b _ = j
    --> j : ℕ  ⊢ (long)
    congr 1
    refine ite_congr rfl (fun t => ?_) fun _ => rfl
    --> t : j < copies b ∧ minus (position b j) (position a i) = d
    --> ⊢ ∑ s ∈ range (rows (sector a)), entry a i s * entry b j s = scale (first a + i) * scale (first b + j) * (↑(dot (first a + i) (first b + j) (rows (sector a))) - ↑offset * ∑ s ∈ range (rows (sector a)), (↑(entryNat (first a + i) s) - ↑offset / 2) - if j < copies b then ↑offset * ∑ s ∈ range (rows (sector b)), (↑(entryNat (first b + j) s) - ↑offset / 2) else 0)
    rw [if_pos t.1, ← c.2, dot, offset_dot, mul_sum]
    --> ⊢ … = ∑ i_1 ∈ range (rows (sector a)), … * ((↑(entryNat (first a + i) i_1) - ↑offset) * (↑(entryNat (first b + j) i_1) - ↑offset))
    exact sum_eq fun s _ => by simp only [entry]; /-> s : ℕ;  x✝ : s < rows (sector a)  ⊢ scale (first a + i) * (↑(entryNat (first a + i) s) - ↑offset) * (scale (first b + j) * (↑(entryNat (first b + j) s) - ↑offset)) = … * ((↑(entryNat (first a + i) s) - ↑offset) * (↑(entryNat (first b + j) s) - ↑offset)) -/ ring

lemma total_target : total ψ target = ∑ c ∈ range nCls, given c * M ψ (left (5 + c)) (right (5 + c)) (apart (5 + c)) := by
  have S : 0 < nSym := by have := h.sizes_ok; omega
  have e1 : total ψ target = ∑ t ∈ range nImg, imgWeight t * M ψ (imgPair t / nOps) (imgPair t % nOps) (imgD t) := by
    obtain ⟨n, l⟩ := h.imgD_ok
    --> n : 0 < nSub
    --> l : ∀ k < nOps * nOps * nSub, ∀ j < imgLen k, imgPair (imgAt k j) = k / nSub ∧ imgD (imgAt k j) % nSub = k % nSub ∧ imgD (imgAt k j) < span (k / nSub / nOps) (k / nSub % nOps)
    have e := sum_divmod (nOps * nOps) nSub fun k r => ∑ d ∈ range (span (k / nOps) (k % nOps)), inBucket (k * nSub + r) d * M ψ (k / nOps) (k % nOps) d
    --> e : ∑ i ∈ range (nOps * nOps), ∑ j ∈ range nSub, ∑ d ∈ range (span (i / nOps) (i % nOps)), inBucket (i * nSub + j) d * M ψ (i / nOps) (i % nOps) d = ∑ k ∈ range (nOps * nOps * nSub), ∑ d ∈ range (span (k / nSub / nOps) (k / nSub % nOps)), inBucket (k / nSub * nSub + k % nSub) d * M ψ (k / nSub / nOps) (k / nSub % nOps) d
    rw [sum_buckets h.img_ok, total, sum_divmod]
    --> ⊢ ∑ k ∈ range (nOps * nOps), ∑ d ∈ range (span (k / nOps) (k % nOps)), target (k / nOps) (k % nOps) d * M ψ (k / nOps) (k % nOps) d = ∑ k ∈ range (nOps * nOps * nSub), ∑ j ∈ range (imgLen k), imgWeight (imgAt k j) * M ψ (imgPair (imgAt k j) / nOps) (imgPair (imgAt k j) % nOps) (imgD (imgAt k j))
    refine Eq.trans (sum_eq fun k hk => ?_) (e.trans (sum_eq fun k hk => ?_))
    --> k : ℕ;  hk : k < nOps * nOps
    --> ⊢ … = ∑ j ∈ range nSub, ∑ d ∈ range (span (k / nOps) (k % nOps)), inBucket (k * nSub + j) d * M ψ (k / nOps) (k % nOps) d
    · rw [sum_comm]; refine sum_eq fun d _ => ?_
      --> d : ℕ;  x✝ : d < span (k / nOps) (k % nOps)
      --> ⊢ … = ∑ x ∈ range nSub, inBucket (k * nSub + x) d * M ψ (k / nOps) (k % nOps) d
      rw [target, Nat.div_add_mod', sum_one _ (Nat.mod_lt d n)]
      --> ⊢ ∀ i < nSub, i ≠ d % nSub → inBucket (k * nSub + i) d * M ψ (k / nOps) (k % nOps) d = 0
      refine fun r hr ne => mul_eq_zero_of_left (sum_eq_zero fun j hj => if_neg fun c => ne ?_) _
      --> r : ℕ;  hr : r < nSub;  ne : r ≠ d % nSub;  j : ℕ;  hj : j ∈ range (imgLen (k * nSub + r))
      --> c : imgD (imgAt (k * nSub + r) j) = d  ⊢ r = d % nSub
      rw [← c, (l (k * nSub + r) (by nlinarith) j (mem_range.1 hj)).2.1, Nat.mul_add_mod_of_lt hr]
    --> k : ℕ;  hk : k < nOps * nOps * nSub
    --> ⊢ ∑ d ∈ range (span (k / nSub / nOps) (k / nSub % nOps)), inBucket (k / nSub * nSub + k % nSub) d * M ψ (k / nSub / nOps) (k / nSub % nOps) d = …
    · simp only [inBucket, Nat.div_add_mod']
      --> ⊢ ∑ x ∈ …, (∑ x_1 ∈ range (imgLen k), if imgD (imgAt k x_1) = x then imgWeight (imgAt k x_1) else 0) * M ψ (k / nSub / nOps) (k / nSub % nOps) x = …
      rw [← sum_gather fun j hj => (l k hk j hj).2.2]
      --> ⊢ ∑ j ∈ range (imgLen k), imgWeight (imgAt k j) * M ψ (k / nSub / nOps) (k / nSub % nOps) (imgD (imgAt k j)) = …
      exact sum_eq fun j hj => by rw [(l k hk j hj).1]
  have e2 := sum_divmod nCls (nSym * 2) fun c _ => given c / (nSym * 2 : ℕ) * M ψ (left (5 + c)) (right (5 + c)) (apart (5 + c))
  --> e2 : ∑ i ∈ range nCls, ∑ j ∈ range (nSym * 2), given i / ↑(nSym * 2) * M ψ (left (5 + i)) (right (5 + i)) (apart (5 + i)) = ∑ k ∈ range (nCls * (nSym * 2)), given (k / (nSym * 2)) / ↑(nSym * 2) * M ψ (left (5 + k / (nSym * 2))) (right (5 + k / (nSym * 2))) (apart (5 + k / (nSym * 2)))
  rw [e1]
  --> ⊢ ∑ t ∈ range nImg, imgWeight t * M ψ (imgPair t / nOps) (imgPair t % nOps) (imgD t) = …
  refine Eq.trans (sum_eq fun t ht => ?_) (e2.symm.trans (sum_eq fun c _ => ?_))
  swap
  --> c : ℕ;  x✝ : c < nCls
  --> ⊢ ∑ j ∈ range (nSym * 2), given c / ↑(nSym * 2) * … = given c * M ψ (left (5 + c)) (right (5 + c)) (apart (5 + c))
  · rw [sum_const, card_range, nsmul_eq_mul, ← mul_assoc, mul_div_cancel₀ _ (by positivity)]
  --> t : ℕ;  ht : t < nImg
  --> ⊢ … = given (t / (nSym * 2)) / ↑(nSym * 2) * M ψ (left (5 + t / (nSym * 2))) (right (5 + t / (nSym * 2))) (apart (5 + t / (nSym * 2)))
  have hc : imgC t < 5 + nCls := Nat.add_lt_add_left ((Nat.div_lt_iff_lt_mul (by positivity)).2 ht) 5
  have hg : imgG t < nSym := Nat.mod_lt _ S
  obtain ⟨ha, hb, hd, -⟩ := h.class_ok _ hc
  --> ha : left (imgC t) < nOps;  hb : right (imgC t) < nOps;  hd : apart (imgC t) < nDis
  obtain ⟨a1, a2, -⟩ := h.toSlot_ok _ hg _ ha
  --> a1 : toOp (imgG t) (left (imgC t)) < nOps;  a2 : toShift (imgG t) (left (imgC t)) < nNear
  obtain ⟨b1, b2, -⟩ := h.toSlot_ok _ hg _ hb
  --> b1 : toOp (imgG t) (right (imgC t)) < nOps;  b2 : toShift (imgG t) (right (imgC t)) < nNear
  have hp : imgP t < nNear := (h.turn_ok _ hg _ (dis_le h hd)).1
  have hq := h.imgQ_ok t ht
  --> hq : imgQ t < nNear
  have dm (a) {b} (hb : b < nOps) : (a * nOps + b) / nOps = a ∧ (a * nOps + b) % nOps = b :=
    (Nat.div_mod_unique (by omega)).2 ⟨by ring, hb⟩
  rw [imgWeight, mul_assoc]; congr 1
  --> ⊢ signOf (toSign (imgG t) (left (imgC t))) * signOf (toSign (imgG t) (right (imgC t))) * … = …
  refine Eq.trans ?_ (op_turn ψ h hg ha hb 0 (pt L (apart (imgC t)))).symm
  --> ⊢ … = signOf (toSign (imgG t) (left (imgC t))) * signOf (toSign (imgG t) (right (imgC t))) * inner ℝ (op ψ (toOp (imgG t) (left (imgC t))) (rot (imgG t) 0 + pt L (toShift (imgG t) (left (imgC t))))) (op ψ (toOp (imgG t) (right (imgC t))) (rot (imgG t) (pt L (apart (imgC t))) + pt L (toShift (imgG t) (right (imgC t)))))
  congr 1
  --> ⊢ M ψ (imgPair t / nOps) (imgPair t % nOps) (imgD t) = inner ℝ (op ψ (toOp (imgG t) (left (imgC t))) (rot (imgG t) 0 + pt L (toShift (imgG t) (left (imgC t))))) (op ψ (toOp (imgG t) (right (imgC t))) (rot (imgG t) (pt L (apart (imgC t))) + pt L (toShift (imgG t) (right (imgC t)))))
  unfold imgPair imgD
  --> ⊢ M ψ ((if imgB t + t % 2 ≤ imgA t then imgA t * nOps + imgB t else imgB t * nOps + imgA t) / nOps) ((if imgB t + t % 2 ≤ imgA t then imgA t * nOps + imgB t else imgB t * nOps + imgA t) % nOps) (if imgB t + t % 2 ≤ imgA t then minus (imgP t) (imgQ t) else minus (imgQ t) (imgP t)) = …
  split_ifs
  --> h✝ : imgB t + t % 2 ≤ imgA t
  --> ⊢ M ψ ((imgA t * nOps + imgB t) / nOps) ((imgA t * nOps + imgB t) % nOps) (minus (imgP t) (imgQ t)) = …
  · rw [(dm (imgA t) (b := imgB t) b1).1, (dm (imgA t) (b := imgB t) b1).2, op_shift, M, pt_minus h hp hq, imgP, imgQ,
      pt_minus h a2 b2, pt_turn h hg (dis_le h hd), rot_zero]
    --> ⊢ inner ℝ (op ψ (imgA t) 0) (op ψ (imgB t) (… - (pt L (toShift (imgG t) (left (imgC t))) - …))) = inner ℝ (op ψ (toOp (imgG t) (left (imgC t))) 0) (op ψ (toOp (imgG t) (right (imgC t))) (rot (imgG t) (pt L (apart (imgC t))) + pt L (toShift (imgG t) (right (imgC t))) - (0 + pt L (toShift (imgG t) (left (imgC t))))))
    congr 2; /-> ⊢ rot (imgG t) (pt L (apart (imgC t))) - (pt L (toShift (imgG t) (left (imgC t))) - pt L (toShift (imgG t) (right (imgC t)))) = rot (imgG t) (pt L (apart (imgC t))) + pt L (toShift (imgG t) (right (imgC t))) - (0 + pt L (toShift (imgG t) (left (imgC t)))) -/ abel
  --> h✝ : ¬imgB t + t % 2 ≤ imgA t
  --> ⊢ M ψ ((imgB t * nOps + imgA t) / nOps) ((imgB t * nOps + imgA t) % nOps) (minus (imgQ t) (imgP t)) = …
  · rw [(dm (imgB t) (b := imgA t) a1).1, (dm (imgB t) (b := imgA t) a1).2, real_inner_comm, op_shift, M, pt_minus h hq hp, imgP, imgQ,
      pt_minus h a2 b2, pt_turn h hg (dis_le h hd), rot_zero]
    --> ⊢ inner ℝ (op ψ (imgB t) 0) (op ψ (imgA t) (… - … - rot (imgG t) (pt L (apart (imgC t))))) = inner ℝ (op ψ (toOp (imgG t) (right (imgC t))) 0) (op ψ (toOp (imgG t) (left (imgC t))) (0 + pt L (toShift (imgG t) (left (imgC t))) - (rot (imgG t) (pt L (apart (imgC t))) + pt L (toShift (imgG t) (right (imgC t))))))
    congr 2; /-> ⊢ pt L (toShift (imgG t) (left (imgC t))) - pt L (toShift (imgG t) (right (imgC t))) - rot (imgG t) (pt L (apart (imgC t))) = 0 + pt L (toShift (imgG t) (left (imgC t))) - (rot (imgG t) (pt L (apart (imgC t))) + pt L (toShift (imgG t) (right (imgC t)))) -/ abel

lemma total_le : total ψ gram + 2 * total ψ cross ≤ total ψ target := by
  have nrm (b x) : ‖op ψ b x‖ = ‖op ψ b 0‖ := by rw [norm_eq_sqrt_real_inner, op_shift, sub_self, ← norm_eq_sqrt_real_inner]
  have e := sum_le (n := nOps) fun a _ => sum_le (n := nOps) fun b _ => near (span a b) (fun d => gram a b d + 2 * cross a b d)
    (fun d => target a b d - if a = b ∧ d = 0 then margin a else 0) (M ψ a b) (‖op ψ a 0‖ * ‖op ψ b 0‖)
    fun d => by rw [← nrm b (pt L d)]; /-> a : ℕ;  x✝¹ : a < nOps;  b : ℕ;  x✝ : b < nOps;  d : ℕ  ⊢ |M ψ a b d| ≤ ‖op ψ a 0‖ * ‖op ψ b (pt L d)‖ -/ exact abs_real_inner_le_norm _ _
  --> e : ∑ i ∈ range nOps, ∑ i_1 ∈ range nOps, ∑ d ∈ range (span i i_1), (gram i i_1 d + 2 * cross i i_1 d) * M ψ i i_1 d ≤ ∑ i ∈ range nOps, ∑ i_1 ∈ range nOps, (∑ d ∈ range (span i i_1), (target i i_1 d - if i = i_1 ∧ d = 0 then margin i else 0) * M ψ i i_1 d + (∑ d ∈ range (span i i_1), |gram i i_1 d + 2 * cross i i_1 d - (target i i_1 d - if i = i_1 ∧ d = 0 then margin i else 0)|) * (‖op ψ i 0‖ * ‖op ψ i_1 0‖))
  have ab := (absorb nOps gap size (fun a => ‖op ψ a 0‖) (fun _ _ => sum_nonneg fun _ _ => abs_nonneg _) fun a ha => (h.entry_ok a ha).2.1).trans
    (sum_le fun a ha => mul_le_mul_of_nonneg_right (h.gap_ok a ha) (sq_nonneg _))
  --> ab : ∑ a ∈ range nOps, ∑ b ∈ range nOps, gap a b * (‖op ψ a 0‖ * ‖op ψ b 0‖) ≤ ∑ i ∈ range nOps, margin i * ‖op ψ i 0‖ ^ 2
  simp only [add_mul, sub_mul, sum_add_distrib, sum_sub_distrib, mul_assoc (2 : ℝ), ← mul_sum _ _ (2 : ℝ)] at e
  rw [sum_diagonal nOps span (fun a ha => (h.entry_ok a ha).2.2.1) margin] at e
  simp only [show ∀ a, M ψ a a 0 = ‖op ψ a 0‖ ^ 2 from fun a => by rw [M, pt_zero h, real_inner_self_eq_norm_sq]] at e
  simp only [gap] at ab
  --> ab : ∑ a ∈ range nOps, ∑ b ∈ range nOps, (∑ d ∈ range (span a b), |gram a b d + 2 * cross a b d - (target a b d - if a = b ∧ d = 0 then margin a else 0)|) * (‖op ψ a 0‖ * ‖op ψ b 0‖) ≤ …
  simp only [total]
  --> ⊢ ∑ a ∈ range nOps, ∑ b ∈ range nOps, ∑ d ∈ range (span a b), gram a b d * M ψ a b d + 2 * ∑ a ∈ range nOps, ∑ b ∈ range nOps, ∑ d ∈ range (span a b), cross a b d * M ψ a b d ≤ ∑ a ∈ range nOps, ∑ b ∈ range nOps, ∑ d ∈ range (span a b), target a b d * M ψ a b d
  linarith

variable (hL : 2 * reach < L)
include hL

lemma filter_touch {a b p q} (ha : a < nOps) (hb : b < nOps) (c : kind a = 0 ∧ kind b = 1 ∧ sector a = sector b)
    (hp : p < nBox) (hq : q < nBox) (t s) :
    ∑ r ∈ range (filterSize (sector b)), kernel (sector b) t r s * inner ℝ (op ψ a 0) (op ψ b (pt L q - pt L p + pt L r)) =
      ∑ d ∈ range (span a b), filterAt (sector b) t (minus (plus p d) q) s * if touching a b d = 0 then 0 else M ψ a b d := by
  have dl {d} (hd : d < span a b) : d < nDis := hd.trans_le (h.span_ok a ha b hb).1
  have key (y) : inner ℝ (op ψ a 0) (op ψ b y) = ∑ d ∈ range (span a b), if pt L d = y then (if touching a b d = 0 then 0 else M ψ a b d) else 0 := by
    by_cases hy : ∀ i, i < slots a → ∀ j, j < slots b → pt L (site a i) - pt L (site b j) ≠ y
    --> hy : ∀ i < slots a, ∀ j < slots b, pt L (site a i) - pt L (site b j) ≠ y
    · have z := op_vanish ψ h hL ha hb c y hy
      --> z : inner ℝ (op ψ a 0) (op ψ b y) = 0
      rw [z]; refine (sum_eq_zero fun d _ => ?_).symm
      --> d : ℕ;  x✝ : d ∈ range (span a b)
      --> ⊢ (if pt L d = y then if touching a b d = 0 then 0 else M ψ a b d else 0) = 0
      split_ifs with e
      --> e : pt L d = y;  h✝ : touching a b d = 0  ⊢ 0 = 0
      exacts [rfl, by rw [M, e, z], rfl]
    --> hy : ¬∀ i < slots a, ∀ j < slots b, pt L (site a i) - pt L (site b j) ≠ y
    push Not at hy
    --> hy : ∃ i < slots a, ∃ j < slots b, pt L (site a i) - pt L (site b j) = y
    obtain ⟨i, hi, j, hj, rfl⟩ := hy
    --> i : ℕ;  hi : i < slots a;  j : ℕ;  hj : j < slots b
    --> ⊢ inner ℝ (op ψ a 0) (op ψ b (pt L (site a i) - pt L (site b j))) = ∑ d ∈ range (span a b), if pt L d = pt L (site a i) - pt L (site b j) then … else 0
    have lt := (h.touch_ok a ha b hb).resolve_left (not_not.2 c) i hi j hj
    --> lt : minus (site a i) (site b j) < span a b
    rw [← pt_minus h (box_le h (h.site_ok a ha i hi).1) (box_le h (h.site_ok b hb j hj).1),
      sum_one _ lt fun d hd ne => if_neg fun e => ne (pt_inj h hL _ (near_le h (dis_le h (dl hd))) _ (near_le h (dis_le h (dl lt))) e),
      if_pos rfl, if_neg, M]
    --> ⊢ ¬touching a b (minus (site a i) (site b j)) = 0
    rw [touching, if_pos c]
    --> ⊢ ¬(∑ i_1 ∈ range (slots a), ∑ j_1 ∈ range (slots b), if minus (site a i_1) (site b j_1) = minus (site a i) (site b j) then 1 else 0) = 0
    intro z
    --> z : (∑ i_1 ∈ range (slots a), ∑ j_1 ∈ range (slots b), if minus (site a i_1) (site b j_1) = minus (site a i) (site b j) then 1 else 0) = 0
    --> ⊢ False
    have := sum_eq_zero_iff.1 (sum_eq_zero_iff.1 z i (mem_range.2 hi)) j (mem_range.2 hj)
    --> this : (if minus (site a i) (site b j) = minus (site a i) (site b j) then 1 else 0) = 0
    simp at this
  simp only [key, mul_sum]
  --> ⊢ (∑ x ∈ range (filterSize (sector b)), ∑ i ∈ range (span a b), kernel (sector b) t x s * if pt L i = pt L q - pt L p + pt L x then if touching a b i = 0 then 0 else M ψ a b i else 0) = …
  rw [sum_comm]; refine sum_eq fun d hd => ?_
  --> d : ℕ;  hd : d < span a b
  --> ⊢ (∑ x ∈ range (filterSize (sector b)), kernel (sector b) t x s * if pt L d = pt L q - pt L p + pt L x then … else 0) = filterAt (sector b) t (minus (plus p d) q) s * if touching a b d = 0 then 0 else M ψ a b d
  have l1 := (h.plus_ok p hp d (dl hd)).1
  --> l1 : plus p d < nNear
  have iff (r) (hr : r < filterSize (sector b)) : pt L d = pt L q - pt L p + pt L r ↔ minus (plus p d) q = r := by
    constructor
    --> ⊢ pt L d = pt L q - pt L p + pt L r → minus (plus p d) q = r
    · intro e
      --> e : pt L d = pt L q - pt L p + pt L r
      refine pt_inj h hL _ (h.minus_ok _ l1 q (box_le h hq)).1 _ (near_le h (fil_le h (hr.trans_le (h.filter_ok _ (h.entry_ok b hb).1).1))) ?_
      --> ⊢ pt L (minus (plus p d) q) = pt L r
      rw [pt_minus h l1 (box_le h hq), pt_plus h hp (dl hd), e]; /-> ⊢ pt L p + (pt L q - pt L p + pt L r) - pt L q = pt L r -/ abel
    --> ⊢ minus (plus p d) q = r → pt L d = pt L q - pt L p + pt L r
    · rintro rfl
      --> hr : minus (plus p d) q < filterSize (sector b)
      --> ⊢ pt L d = pt L q - pt L p + pt L (minus (plus p d) q)
      rw [pt_minus h l1 (box_le h hq), pt_plus h hp (dl hd)]; /-> ⊢ pt L d = pt L q - pt L p + (pt L p + pt L d - pt L q) -/ abel
  generalize (if touching a b d = 0 then 0 else M ψ a b d) = x
  --> x : ℝ
  --> ⊢ (∑ x_1 ∈ range (filterSize (sector b)), kernel (sector b) t x_1 s * if pt L d = pt L q - pt L p + pt L x_1 then x else 0) = … * x
  rw [sum_eq (g := fun r => if minus (plus p d) q = r then kernel (sector b) t r s * x else 0) fun r hr => by simp only [iff r hr, mul_ite, mul_zero]]
  --> ⊢ (∑ i ∈ range (filterSize (sector b)), if minus (plus p d) q = i then kernel (sector b) t i s * x else 0) = …
  simp only [sum_ite_eq, mem_range, filterAt, ite_mul, zero_mul]

lemma total_cross : ∑ z ∈ range nSec, ∑ s ∈ range nLong, inner ℝ (row ψ z s 0) (smear z s (row ψ z)) = total ψ cross := by
  have e (z s) : smear z s (row ψ z) = ∑ b ∈ range nOps, if sector b = z then smear (sector b) s (part ψ b) else 0 := by
    simp only [smear, row, smul_sum]
    --> ⊢ (∑ x ∈ range nLong, ∑ r ∈ range (filterSize z), ∑ x_1 ∈ range nOps, kernel z x r s • if sector x_1 = z then part ψ x_1 (nLong + x) (pt L r) else 0) = ∑ b ∈ range nOps, if sector b = z then ∑ t ∈ range nLong, ∑ r ∈ range (filterSize (sector b)), kernel (sector b) t r s • part ψ b (nLong + t) (pt L r) else 0
    rw [sum_eq fun t _ => sum_comm, sum_comm]; refine sum_eq fun b _ => ?_
    --> b : ℕ;  x✝ : b < nOps
    --> ⊢ (∑ x ∈ range nLong, ∑ x_1 ∈ range (filterSize z), kernel z x x_1 s • if sector b = z then part ψ b (nLong + x) (pt L x_1) else 0) = …
    by_cases c : sector b = z <;> simp only [c, if_true, if_false, smul_zero, sum_const_zero]
  simp only [e]
  --> ⊢ ∑ x ∈ range nSec, ∑ x_1 ∈ range nLong, inner ℝ (row ψ x x_1 0) (∑ b ∈ range nOps, if sector b = x then smear (sector b) x_1 (part ψ b) else 0) = total ψ cross
  simp only [row]
  --> ⊢ ∑ x ∈ range nSec, ∑ x_1 ∈ range nLong, inner ℝ (∑ a ∈ range nOps, if sector a = x then part ψ a x_1 0 else 0) … = total ψ cross
  rw [sum_sectors h (fun _ => nLong) (fun a s => part ψ a s 0) fun b s => smear (sector b) s (part ψ b)]
  --> ⊢ (∑ a ∈ range nOps, ∑ b ∈ range nOps, if sector a = sector b then ∑ s ∈ range nLong, inner ℝ (part ψ a s 0) (smear (sector b) s (part ψ b)) else 0) = total ψ cross
  refine sum_eq fun a ha => sum_eq fun b hb => ?_
  --> a : ℕ;  ha : a < nOps;  b : ℕ;  hb : b < nOps
  --> ⊢ (if sector a = sector b then … else 0) = ∑ d ∈ range (span a b), cross a b d * M ψ a b d
  by_cases c : kind a = 0 ∧ kind b = 1 ∧ sector a = sector b
  swap
  --> c : ¬(kind a = 0 ∧ kind b = 1 ∧ sector a = sector b)
  · simp only [cross, touching, if_neg c, if_true, zero_mul, sum_const_zero]
    --> ⊢ (if sector a = sector b then ∑ s ∈ range nLong, inner ℝ (part ψ a s 0) (smear (sector b) s (part ψ b)) else 0) = 0
    refine ite_eq_right_iff.2 fun c3 => sum_eq_zero fun s hs => ?_
    --> c3 : sector a = sector b;  s : ℕ;  hs : s ∈ range nLong
    --> ⊢ inner ℝ (part ψ a s 0) (smear (sector b) s (part ψ b)) = 0
    by_cases c1 : kind a = 0
    --> c1 : kind a = 0
    · rw [smear, sum_eq_zero, inner_zero_right]
      --> ⊢ ∀ x ∈ range nLong, ∑ r ∈ range (filterSize (sector b)), kernel (sector b) x r s • part ψ b (nLong + x) (pt L r) = 0
      refine fun t ht => sum_eq_zero fun r _ => ?_
      --> t : ℕ;  ht : t ∈ range nLong;  r : ℕ;  x✝ : r ∈ range (filterSize (sector b))
      --> ⊢ kernel (sector b) t r s • part ψ b (nLong + t) (pt L r) = 0
      rw [part, sum_eq_zero, smul_zero]
      --> ⊢ ∀ x ∈ range (copies b), entry b x (nLong + t) • op ψ b (pt L (position b x) + pt L r) = 0
      intro j hj
      --> j : ℕ;  hj : j ∈ range (copies b)
      --> ⊢ entry b j (nLong + t) • op ψ b (pt L (position b j) + pt L r) = 0
      rw [entry, (((h.entry_ok b hb).2.2.2 j (mem_range.1 hj)).2 t (mem_range.1 ht)).2.resolve_left fun c2 => c ⟨c1, c2, c3⟩, sub_self, mul_zero, zero_smul]
    --> c1 : ¬kind a = 0
    · rw [part, sum_eq_zero, inner_zero_left]
      --> ⊢ ∀ x ∈ range (copies a), entry a x s • op ψ a (pt L (position a x) + 0) = 0
      intro j hj
      --> j : ℕ;  hj : j ∈ range (copies a)  ⊢ entry a j s • op ψ a (pt L (position a j) + 0) = 0
      rw [entry, (((h.entry_ok a ha).2.2.2 j (mem_range.1 hj)).2 s (mem_range.1 hs)).1.resolve_left c1, sub_self, mul_zero, zero_smul]
  --> c : kind a = 0 ∧ kind b = 1 ∧ sector a = sector b
  have r (d) (hd : d < span a b) : cross a b d * M ψ a b d = ∑ s ∈ range nLong, ∑ t ∈ range nLong, ∑ i ∈ range (copies a), ∑ j ∈ range (copies b),
      entry a i s * entry b j (nLong + t) * (filterAt (sector b) t (minus (plus (position a i) d) (position b j)) s *
        if touching a b d = 0 then 0 else M ψ a b d) := by
    unfold cross
    --> ⊢ (if touching a b d = 0 then 0 else ∑ s ∈ range nLong, ∑ i ∈ range (copies a), entry a i s * filtered b (plus (position a i) d) s) * M ψ a b d = …
    split_ifs with z
    --> z : touching a b d = 0
    --> ⊢ 0 * M ψ a b d = ∑ x ∈ range nLong, ∑ x_1 ∈ range nLong, ∑ x_2 ∈ range (copies a), ∑ x_3 ∈ range (copies b), entry a x_2 x * entry b x_3 (nLong + x_1) * (filterAt (sector b) x_1 (minus (plus (position a x_2) d) (position b x_3)) x * 0)
    · simp only [zero_mul, mul_zero, sum_const_zero]
    --> z : ¬touching a b d = 0
    --> ⊢ (∑ s ∈ range nLong, …) * M ψ a b d = ∑ x ∈ range nLong, ∑ x_1 ∈ range nLong, ∑ x_2 ∈ range (copies a), ∑ x_3 ∈ range (copies b), entry a x_2 x * entry b x_3 (nLong + x_1) * (filterAt (sector b) x_1 (minus (plus (position a x_2) d) (position b x_3)) x * M ψ a b d)
    rw [sum_mul]; refine sum_eq fun s _ => ?_
    --> s : ℕ;  x✝ : s < nLong
    --> ⊢ (∑ i ∈ range (copies a), …) * M ψ a b d = ∑ x ∈ range nLong, ∑ x_1 ∈ range (copies a), ∑ x_2 ∈ range (copies b), entry a x_1 s * entry b x_2 (nLong + x) * (filterAt (sector b) x (minus (plus (position a x_1) d) (position b x_2)) s * M ψ a b d)
    rw [sum_mul, sum_comm]; refine sum_eq fun i hi => ?_
    --> i : ℕ;  hi : i < copies a
    --> ⊢ … * M ψ a b d = ∑ x ∈ range nLong, ∑ x_1 ∈ range (copies b), entry a i s * entry b x_1 (nLong + x) * (filterAt (sector b) x (minus (plus (position a i) d) (position b x_1)) s * M ψ a b d)
    rw [filtered, if_pos ((h.reach_ok a ha b hb d hd).resolve_left z i hi)]
    --> ⊢ (entry a i s * ∑ t ∈ range nLong, ∑ j ∈ range (copies b), entry b j (nLong + t) * filterAt (sector b) t (minus (plus (position a i) d) (position b j)) s) * M ψ a b d = …
    simp only [mul_sum, sum_mul, mul_assoc]
  rw [if_pos c.2.2, sum_eq r, sum_comm]; refine sum_eq fun s _ => ?_
  --> s : ℕ;  x✝ : s < nLong
  --> ⊢ … = ∑ x ∈ range (span a b), ∑ t ∈ range nLong, ∑ i ∈ range (copies a), ∑ j ∈ range (copies b), entry a i s * entry b j (nLong + t) * (filterAt (sector b) t (minus (plus (position a i) x) (position b j)) s * if touching a b x = 0 then 0 else M ψ a b x)
  rw [smear, inner_sum, sum_comm]; refine sum_eq fun t _ => ?_
  --> t : ℕ;  x✝ : t < nLong
  --> ⊢ inner ℝ (part ψ a s 0) (∑ r ∈ range (filterSize (sector b)), kernel (sector b) t r s • part ψ b (nLong + t) (pt L r)) = ∑ x ∈ range (span a b), …
  simp only [inner_sum, real_inner_smul_right, inner_part, mul_sum, sub_zero]
  --> ⊢ ∑ x ∈ range (filterSize (sector b)), ∑ x_1 ∈ range (copies a), ∑ i ∈ range (copies b), kernel (sector b) t x s * (entry a x_1 s * entry b i (nLong + t) * inner ℝ (op ψ a 0) (op ψ b (pt L (position b i) - pt L (position a x_1) + pt L x))) = …
  rw [sum_comm, sum_comm (s := range (span a b))]; refine sum_eq fun i hi => ?_
  --> i : ℕ;  hi : i < copies a
  --> ⊢ ∑ x ∈ range (filterSize (sector b)), ∑ i_1 ∈ range (copies b), kernel (sector b) t x s * (entry a i s * entry b i_1 (nLong + t) * inner ℝ (op ψ a 0) (op ψ b (pt L (position b i_1) - pt L (position a i) + pt L x))) = ∑ x ∈ range (span a b), …
  rw [sum_comm, sum_comm (s := range (span a b))]; refine sum_eq fun j hj => ?_
  --> j : ℕ;  hj : j < copies b
  --> ⊢ ∑ x ∈ range (filterSize (sector b)), kernel (sector b) t x s * (entry a i s * entry b j (nLong + t) * inner ℝ (op ψ a 0) (op ψ b (pt L (position b j) - pt L (position a i) + pt L x))) = ∑ x ∈ range (span a b), …
  rw [← mul_sum, ← filter_touch ψ h hL ha hb c (position_lt h ha hi) (position_lt h hb hj), mul_sum]
  --> ⊢ … = ∑ i_1 ∈ range (filterSize (sector b)), entry a i s * entry b j (nLong + t) * (kernel (sector b) t i_1 s * inner ℝ (op ψ a 0) (op ψ b (pt L (position b j) - pt L (position a i) + pt L i_1)))
  exact sum_eq fun _ _ => mul_left_comm _ _ _

lemma total_full : total ψ gram = total ψ fullGram := by
  refine sum_eq fun a ha => sum_eq fun b hb => sum_eq fun d hd => ?_
  --> a : ℕ;  ha : a < nOps;  b : ℕ;  hb : b < nOps;  d : ℕ;  hd : d < span a b
  --> ⊢ gram a b d * M ψ a b d = fullGram a b d * M ψ a b d
  unfold Numerics.gram
  --> ⊢ (if (kind a = 0 ∧ kind b = 1 ∧ sector a = sector b) ∧ touching a b d = 0 then 0 else fullGram a b d) * M ψ a b d = fullGram a b d * M ψ a b d
  split_ifs with c
  swap; /-> c : ¬((kind a = 0 ∧ kind b = 1 ∧ sector a = sector b) ∧ touching a b d = 0)  ⊢ fullGram a b d * M ψ a b d = fullGram a b d * M ψ a b d -/ rfl
  --> c : (kind a = 0 ∧ kind b = 1 ∧ sector a = sector b) ∧ touching a b d = 0
  --> ⊢ 0 * M ψ a b d = fullGram a b d * M ψ a b d
  rw [M, op_vanish ψ h hL ha hb c.1, mul_zero, mul_zero]
  --> ⊢ ∀ i < slots a, ∀ j < slots b, pt L (site a i) - pt L (site b j) ≠ pt L d
  intro i hi j hj e
  --> i : ℕ;  hi : i < slots a;  j : ℕ;  hj : j < slots b;  e : pt L (site a i) - pt L (site b j) = pt L d
  --> ⊢ False
  have si := box_le h (h.site_ok a ha i hi).1
  --> si : site a i < nNear
  have sj := box_le h (h.site_ok b hb j hj).1
  --> sj : site b j < nNear
  rw [← pt_minus h si sj] at e
  --> e : pt L (minus (site a i) (site b j)) = pt L d
  have e' := pt_inj h hL _ (h.minus_ok _ si _ sj).1 _ (near_le h (dis_le h (hd.trans_le (h.span_ok a ha b hb).1))) e
  --> e' : minus (site a i) (site b j) = d
  have z := c.2
  --> z : touching a b d = 0
  rw [touching, if_pos c.1] at z
  --> z : (∑ i ∈ range (slots a), ∑ j ∈ range (slots b), if minus (site a i) (site b j) = d then 1 else 0) = 0
  have := sum_eq_zero_iff.1 (sum_eq_zero_iff.1 z i (mem_range.2 hi)) j (mem_range.2 hj)
  --> this : (if minus (site a i) (site b j) = d then 1 else 0) = 0
  simp [e'] at this

lemma total_nonneg : 0 ≤ total ψ gram + 2 * total ψ cross := by
  rw [total_full ψ h hL, ← total_gram ψ h, ← total_cross ψ h hL, mul_sum, ← sum_add_distrib]
  --> ⊢ 0 ≤ ∑ x ∈ range nSec, (∑ s ∈ range (rows x), ‖row ψ x s 0‖ ^ 2 + 2 * ∑ s ∈ range nLong, inner ℝ (row ψ x s 0) (smear x s (row ψ x)))
  refine sum_nonneg fun z hz => ?_
  --> z : ℕ;  hz : z ∈ range nSec
  --> ⊢ 0 ≤ ∑ s ∈ range (rows z), ‖row ψ z s 0‖ ^ 2 + 2 * ∑ s ∈ range nLong, inner ℝ (row ψ z s 0) (smear z s (row ψ z))
  have mono {m n} (le : m ≤ n) (f : ℕ → Full L) : ∑ s ∈ range m, ‖f s‖ ^ 2 ≤ ∑ s ∈ range n, ‖f s‖ ^ 2 :=
    sum_le_sum_of_subset_of_nonneg (range_mono le) fun _ _ _ => sq_nonneg _
  have e1 := mono (h.rows_ok z (mem_range.1 hz)) fun s => row ψ z s 0
  --> e1 : ∑ s ∈ range (nLong + nLong), ‖row ψ z s 0‖ ^ 2 ≤ ∑ s ∈ range (rows z), ‖row ψ z s 0‖ ^ 2
  have e2 := (mono (m := nLong) (n := nWide) (by have := h.sizes_ok; omega) fun s => smear z s (row ψ z)).trans
    (contraction h (mem_range.1 hz) (fun t => row ψ z (nLong + t)) fun _ _ => row_shift ψ z _ _)
  --> e2 : ∑ s ∈ range nLong, ‖smear z s (row ψ z)‖ ^ 2 ≤ ∑ t ∈ range nLong, ‖row ψ z (nLong + t) 0‖ ^ 2
  have e3 := mono (Nat.zero_le nLong) fun s => row ψ z s 0 + smear z s (row ψ z)
  --> e3 : ∑ s ∈ range 0, ‖row ψ z s 0 + smear z s (row ψ z)‖ ^ 2 ≤ ∑ s ∈ range nLong, ‖row ψ z s 0 + smear z s (row ψ z)‖ ^ 2
  simp only [norm_add_sq_real, sum_add_distrib, ← mul_sum, sum_range_zero] at e3
  --> e3 : 0 + 2 * 0 + 0 ≤ ∑ x ∈ range nLong, ‖row ψ z x 0‖ ^ 2 + 2 * ∑ i ∈ range nLong, inner ℝ (row ψ z i 0) (smear z i (row ψ z)) + ∑ x ∈ range nLong, ‖smear z x (row ψ z)‖ ^ 2
  rw [sum_range_add] at e1
  --> e1 : ∑ x ∈ range nLong, ‖row ψ z x 0‖ ^ 2 + ∑ x ∈ range nLong, ‖row ψ z (nLong + x) 0‖ ^ 2 ≤ …
  linarith

lemma energy_le (hψ : IsState ψ) : (L : ℝ) ^ dimension * (energy - slack) ≤ mean (hamiltonian L) ψ := by
  have e1 := (total_nonneg ψ h hL).trans ((total_le ψ h).trans (total_target ψ h).le)
  --> e1 : 0 ≤ ∑ c ∈ range nCls, given c * M ψ (left (5 + c)) (right (5 + c)) (apart (5 + c))
  have e2 := identity ψ h hL hψ
  --> e2 : ∑ c ∈ range (5 + nCls), weight c * M ψ (left c) (right c) (apart c) ≤ slack * Z L
  have five (c) (hc : c < 5) : M ψ (left c) (right c) (apart c) = B ψ (one 0 (c % 4)) (one (pt L (min (c % 4) 1)) (min c 3)) := by
    obtain ⟨c1, c2, c3⟩ := h.five_ok c hc
    --> c1 : left c = c % 4;  c2 : right c = min c 3;  c3 : apart c = min (c % 4) 1
    obtain ⟨a1, a2, a3, a4, a5⟩ := h.first_ok (c % 4) (by omega)
    --> a1 : slots (c % 4) = 1;  a2 : site (c % 4) 0 = 0;  a3 : coef (c % 4) 0 0 = 1
    --> a4 : word (c % 4) 0 0 0 = c % 4;  a5 : ∀ m < nCmp, terms (c % 4) m = if m = 0 then 1 else 0
    obtain ⟨b1, b2, b3, b4, b5⟩ := h.first_ok (min c 3) (by omega)
    --> b1 : slots (min c 3) = 1;  b2 : site (min c 3) 0 = 0;  b3 : coef (min c 3) 0 0 = 1
    --> b4 : word (min c 3) 0 0 0 = min c 3;  b5 : ∀ m < nCmp, terms (min c 3) m = if m = 0 then 1 else 0
    have n := h.sizes_ok.2.2.2.1
    --> n : 0 < nCmp
    rw [c1, c2, c3, M, inner_op, sum_one 0 n fun m hm ne => by rw [a5 m hm, if_neg ne, sum_range_zero], a5 0 n, b5 0 n, if_pos rfl,
      sum_range_one, sum_range_one, a3, b3, one_mul, one_mul]
    --> ⊢ B ψ (wordAt (c % 4) 0 0 0) (wordAt (min c 3) 0 0 (pt L (min (c % 4) 1))) = …
    congr 1 <;> funext y <;> simp only [wordAt, one, mon, a1, b1, sum_range_one, a2, b2, a4, b4, pt_zero h, zero_add]
  rw [sum_range_add, sum_eq fun c hc => congrArg (weight c * ·) (five c hc)] at e2
  --> e2 : ∑ i ∈ range 5, weight i * B ψ (one 0 (i % 4)) (one (pt L (min (i % 4) 1)) (min i 3)) + ∑ x ∈ range nCls, weight (5 + x) * M ψ (left (5 + x)) (right (5 + x)) (apart (5 + x)) ≤ slack * Z L
  simp only [show ∀ c, weight (5 + c) = given c from fun c => by simp [weight]] at e2
  --> e2 : … + ∑ x ∈ range nCls, given x * … ≤ slack * Z L
  have m : magnetic = field := by unfold magnetic field; /-> ⊢ 0 = 0 -/ norm_num
  have e3 := (le_add_of_nonneg_right e1).trans e2
  --> e3 : ∑ i ∈ range 5, weight i * B ψ (one 0 (i % 4)) (one (pt L (min (i % 4) 1)) (min i 3)) ≤ slack * Z L
  norm_num [sum_range_succ, weight, pt_zero h, pt_one h, m, B_id ψ h hψ] at e3
  --> e3 : energy * Z L + -(↑dim / 4 * B ψ (one 0 1) (one (unit 0) 1)) + -(↑dim / 4 * B ψ (one 0 2) (one (unit 0) 2)) + -(↑dim / 4 * B ψ (one 0 3) (one (unit 0) 3)) + field / 2 * B ψ (one 0 0) (one 0 3) ≤ slack * Z L
  refine le_of_mul_le_mul_left ?_ (Z_pos (L := L))
  --> ⊢ Z L * (↑L ^ dimension * (energy - slack)) ≤ Z L * mean (hamiltonian L) ψ
  rw [mean_hamiltonian ψ h ⟨0, dim_pos h⟩, mul_left_comm, Fin.sum_univ_three]
  --> ⊢ ↑L ^ dimension * (Z L * (energy - slack)) ≤ ↑L ^ dimension * (↑dimension / 4 * (B ψ (one 0 (↑0 + 1)) (one (unit ⟨0, ⋯⟩) (↑0 + 1)) + B ψ (one 0 (↑1 + 1)) (one (unit ⟨0, ⋯⟩) (↑1 + 1)) + B ψ (one 0 (↑2 + 1)) (one (unit ⟨0, ⋯⟩) (↑2 + 1))) - field / 2 * B ψ (one 0 0) (one 0 3))
  refine mul_le_mul_of_nonneg_left ?_ (by positivity)
  --> ⊢ Z L * (energy - slack) ≤ … - field / 2 * B ψ (one 0 0) (one 0 3)
  rw [show (dimension : ℝ) = dim from rfl]
  --> ⊢ Z L * (energy - slack) ≤ ↑dim / 4 * … - field / 2 * B ψ (one 0 0) (one 0 3)
  norm_num
  --> ⊢ Z L * (energy - slack) ≤ ↑dim / 4 * (B ψ (one 0 1) (one (unit 0) 1) + B ψ (one 0 2) (one (unit 0) 2) + B ψ (one 0 3) (one (unit 0) 3)) - field / 2 * B ψ (one 0 0) (one 0 3)
  linarith

omit hL in
theorem claim {b : ℝ} (hb : b ≤ energy - slack) : Claim b := by
  filter_upwards [Filter.eventually_gt_atTop reach] with n hn _ ψ hψ
  --> n : ℕ;  hn : reach < n;  ψ : (Site (2 * n) → Fin (twoS + 1)) → ℂ;  hψ : IsState ψ
  --> ⊢ (2 * ↑n) ^ dimension * b ≤ mean (hamiltonian (2 * n)) ψ
  refine le_trans ?_ (energy_le ψ h (by omega) hψ)
  --> ⊢ (2 * ↑n) ^ dimension * b ≤ ↑(2 * n) ^ dimension * (energy - slack)
  push_cast
  --> ⊢ (2 * ↑n) ^ dimension * b ≤ (2 * ↑n) ^ dimension * (energy - slack)
  exact mul_le_mul_of_nonneg_left hb (by positivity)

end Bootstrap
end

theorem main : Facts → Claim (-13.30335736) :=
  fun h => Bootstrap.claim h h.bound_ok
```
